# The mean energy of BeLi₃H along a stretch: bounds proved in Lean

## Problem

I want rigorous lower and upper bounds on the mean of E(t) over 3.7 ≤ t ≤ 6.8, in hartree, where E(t) is the ground-state energy of BeLi₃H (14 electrons). Here t is one Li–Be distance, in bohr. The Lean file below lists the nuclei in bohr: those in `moving` are moved by t along the z axis, and the others stay still. The Hamiltonian is the nonrelativistic Coulomb one, with point nuclei clamped at each geometry, and the energy includes their repulsion.

## Result

The exact value is between -39.54114 and -37.65328. The bounds differ by 4.8% of the size of the lower one.

## The claim in Lean 4

```lean
import Mathlib

open MeasureTheory

abbrev Space := EuclideanSpace ℝ (Fin 3)

/-- `N` quantum particles: their masses, their potential energy, and a condition on their wave function. -/
structure Particles (N : ℕ) where
  mass : Fin N → ℝ
  potential : (Fin N → Space) → ℝ
  Allowed : ((Fin N → Space) → ℝ) → Prop

def Particles.IsState {N : ℕ} (S : Particles N) (ψ : (Fin N → Space) → ℝ) : Prop :=
  ContDiff ℝ (⊤ : ℕ∞) ψ ∧ HasCompactSupport ψ ∧ S.Allowed ψ ∧ ∫ x, ψ x ^ 2 = 1

noncomputable def kinetic {N : ℕ} (mass : Fin N → ℝ) (ψ : (Fin N → Space) → ℝ)
    (x : Fin N → Space) : ℝ :=
  ∑ i, ∑ k, fderiv ℝ ψ x (Pi.single i (EuclideanSpace.single k 1)) ^ 2 / (2 * mass i)

noncomputable def Particles.energy {N : ℕ} (S : Particles N) (ψ : (Fin N → Space) → ℝ) : ℝ :=
  ∫ x, (kinetic S.mass ψ x + S.potential x * ψ x ^ 2)

noncomputable def Particles.groundEnergy {N : ℕ} (S : Particles N) : ℝ :=
  sInf (S.energy '' {ψ | S.IsState ψ})

/-- The Pauli principle for electrons, of which the first `up` have spin up and the rest spin down. -/
def Pauli {N : ℕ} (up : ℕ) (ψ : (Fin N → Space) → ℝ) : Prop :=
  ∀ i j : Fin N, i ≠ j → (i.val < up ↔ j.val < up) → ∀ x, ψ (x ∘ Equiv.swap i j) = -ψ x

/-- The Coulomb energy of electrons at `x`, among nuclei given as (charge, position). -/
noncomputable def coulomb {N : ℕ} (nuclei : List (ℝ × Space)) (x : Fin N → Space) : ℝ :=
  ∑ i, ((∑ j ∈ Finset.Iio i, 1 / ‖x i - x j‖) - (nuclei.map fun n => n.1 / ‖x i - n.2‖).sum)

/-- The Coulomb repulsion of the nuclei, with each pair counted once. -/
noncomputable def nuclearRepulsion : List (ℝ × Space) → ℝ
  | [] => 0
  | n :: rest => (rest.map fun m => n.1 * m.1 / ‖n.2 - m.2‖).sum + nuclearRepulsion rest

/-- `N` electrons, `up` of them with spin up, among fixed nuclei. -/
noncomputable def molecule (N up : ℕ) (nuclei : List (ℝ × Space)) : Particles N where
  mass _ := 1
  potential x := coulomb nuclei x + nuclearRepulsion nuclei
  Allowed := Pauli up

/-- The same particles, with a further condition on their wave function. -/
def Particles.restrict {N : ℕ} (S : Particles N) (P : ((Fin N → Space) → ℝ) → Prop) : Particles N :=
  { S with Allowed := fun ψ => S.Allowed ψ ∧ P ψ }

/-- The same particles, with `V` added to their potential energy. -/
def Particles.perturb {N : ℕ} (S : Particles N) (V : (Fin N → Space) → ℝ) : Particles N :=
  { S with potential := fun x => S.potential x + V x }

/-- The energy levels, by the min-max principle. They are counted from 0, with multiplicity. -/
noncomputable def Particles.level {N : ℕ} (S : Particles N) (k : ℕ) : ℝ :=
  sInf {E | ∃ ψ : Fin (k + 1) → (Fin N → Space) → ℝ, ∀ c : Fin (k + 1) → ℝ, ∑ a, c a ^ 2 = 1 →
    S.IsState (∑ a, c a • ψ a) ∧ S.energy (∑ a, c a • ψ a) ≤ E}

noncomputable def mean {N : ℕ} (f ψ : (Fin N → Space) → ℝ) : ℝ :=
  ∫ x, f x * ψ x ^ 2

/-- The value of `A` in the ground state, or its least value if there are several: the lower limit of
`A ψ` as the energy of `ψ` tends to the lowest. -/
noncomputable def Particles.groundValue {N : ℕ} (S : Particles N) (A : ((Fin N → Space) → ℝ) → ℝ) : ℝ :=
  sSup {a | ∃ ε > 0, ∀ ψ, S.IsState ψ → S.energy ψ ≤ S.groundEnergy + ε → a ≤ A ψ}

/-- The nuclei, moved by `t` along the z axis. -/
noncomputable def shifted (t : ℝ) (nuclei : List (ℝ × Space)) : List (ℝ × Space) :=
  nuclei.map fun n => (n.1, n.2 + !₂[0, 0, t])

noncomputable def still : List (ℝ × Space) :=
  [(3, !₂[5.371, 0, 2.417]), (3, !₂[0, 0, 0]), (3, !₂[3.138, 4.468, 2.286])]

noncomputable def moving : List (ℝ × Space) :=
  [(4, !₂[0, 0, 0]), (1, !₂[0.598, 0.307, 2.502])]

noncomputable def curve (t : ℝ) : ℝ :=
  (molecule 14 7 (still ++ shifted t moving)).groundEnergy

noncomputable def quantity : ℝ :=
  (∫ t in (3.7 : ℝ)..6.8, curve t) / (6.8 - 3.7)

def Claim (bound : ℝ) : Prop :=
  bound ≤ quantity
```

## Numerical facts

These assertions were checked in ball arithmetic. The proof assumes them, as the proposition `Facts` about exact real numbers, with their definitions in the namespace `Numerics`. A body of `...` stands for an array in the certificate.

```python
# Left out here: 88 repetitive lines, which define qm_gauss_derivative, qm_gauss_coefficient, qm_boys_down, qm_hermite_coulomb, qm_expansion, qm_product, qm_overlap, qm_slopes, qm_triple, qm_cell, qm_below_gaussian, qm_below_shell and more.

def pf(p: Real) -> Real:
    x = pi / p
    return x * sqrt(x)
def ovl(a: Real, b: Real, d: Real) -> Real:
    return pf(a + b) * exp(-(a * b / (a + b)) * d)
def kfac(m: Real, d: Real) -> Real:
    return m * (3 - 2 * m * d)
def fzero(x: Real) -> Real:
    return boys(0, x) if x < 0.0001 else 0.5 * erf(sqrt(x)) * sqrt(pi / x)
def cou(p: Real, d: Real) -> Real:
    return 2 * pi / p * fzero(p * d)
def Zn(a: Nat) -> Real:
    return 3 if a < 3 else 4 if a == 3 else 1
def nucx(a: Nat, k: Nat) -> Real:
    return (5.371 if k == 0 else 0 if k == 1 else 2.417) if a == 0 else (3.138 if k == 0 else 4.468 if k == 1 else 2.286) if a == 2 else (0.598 if k == 0 else 0.307 if k == 1 else 2.502) if a == 4 else 0
def nuc(t: Real, a: Nat, k: Nat) -> Real:
    return nucx(a, k) + (t if 2 < a and k == 2 else 0)
def enuc(t: Real) -> Real:
    return sum(Zn(a) * Zn(b) / sqrt(sum((nuc(t, a, k) - nuc(t, b, k)) ** 2 for k in range(3))) for a in range(5) for b in range(a))
def kw(t: Real) -> Real:
    return pi / (2 * t + (2.502 - 0.598 * (2.417 / 5.371) - 0.307 * ((2.286 - 3.138 * (2.417 / 5.371)) / 4.468)))
def Lw(t: Real) -> Real:
    return kw(t) / sin(kw(t) * t)
def two(i: Nat, j: Nat) -> Real:
    return 1 if i == j else 2

def ceD(c: Nat) -> Real: ...
def tcl(y: Nat, j: Nat) -> Nat: ...
def tK(y: Nat, i: Nat) -> Nat: ...
def tX(y: Nat, i: Nat, k: Nat) -> Real: ...
def tC(y: Nat, k: Nat, i: Nat) -> Real: ...
def tn(y: Nat) -> Nat: ...
def tm(y: Nat) -> Nat: ...
def dim(i: Nat) -> Nat: ...
def posi(x: Real) -> Real:
    return max(x, 0.000000001)
@table(dim(0))
def ce(c: Nat) -> Real:
    return posi(ceD(c))
def te(y: Nat, i: Nat) -> Real:
    return ce(tcl(y, tK(y, i)))
def td(y: Nat, i: Nat, j: Nat) -> Real:
    return sum((tX(y, i, k) - tX(y, j, k)) ** 2 for k in range(3))
def dl(i: Nat, j: Nat) -> Real:
    return real(1) if i == j else real(0)

def ra(j: Nat) -> Real: ...
def rd(j: Nat) -> Real: ...
def thp(y: Nat, i: Nat) -> Real: ...
def pI(u: Nat) -> Nat: ...
def pJ(u: Nat) -> Nat: ...
def pid(i: Nat, j: Nat) -> Nat:
    return max(i, j) * (max(i, j) + 1) // 2 + min(i, j)
def npr(y: Nat) -> Nat:
    return tn(y) * (tn(y) + 1) // 2
nL = dim(1)
nP = dim(2)
nO = dim(3)
nS = dim(4)
nPP = nP * (nP + 1) // 2
nSS = nS * (nS + 1) // 2
def pok(y: Nat, i: Nat, j: Nat) -> Nat:
    return pid(tK(y, i), tK(y, j))
def thf(y: Nat, s: Real) -> Real:
    return posi(thp(y, 0)) + posi(thp(y, 1)) * (exp(posi(thp(y, 2)) * s) - 1) ** 4
def thc(y: Nat, k: Nat) -> Real:
    return posi(thp(y, 0)) + posi(thp(y, 1)) if k == 0 else posi(thp(y, 1)) * (6 if k == 2 else 1 if k == 4 else -4)
@table(nL, 5)
def thb(y: Nat, k: Nat) -> Real:
    return -(k * posi(thp(y, 2)) / 4)
def rdet(p: Real, q: Real, a: Real, b: Real) -> Real:
    return (p + a + b) * (q + a + b) - (a - b) * (a - b)
def cpe(y: Nat, c: Nat) -> Real:
    return ce(tcl(y, pI(c))) + ce(tcl(y, pJ(c)))
@table(nL, nSS, nSS, 9, 5)
def rD(y: Nat, c: Nat, d: Nat, j: Nat, k: Nat) -> Real:
    return -(1 / rdet(cpe(y, c), cpe(y, d), ra(j), thb(y, k)))
@table(nL, nSS, nSS, 9, 5)
def rW(y: Nat, c: Nat, d: Nat, j: Nat, k: Nat) -> Real:
    return rd(j) * thc(y, k) * (pf(rdet(cpe(y, c), cpe(y, d), ra(j), thb(y, k)) / (cpe(y, d) + ra(j) + thb(y, k))) * pf(cpe(y, d) + ra(j) + thb(y, k)))
@table(nL, nPP, 3)
def pP(y: Nat, u: Nat, k: Nat) -> Real:
    return (te(y, pI(u)) * tX(y, pI(u), k) + te(y, pJ(u)) * tX(y, pJ(u), k)) / (te(y, pI(u)) + te(y, pJ(u)))
@table(nL, nPP)
def pK(y: Nat, u: Nat) -> Real:
    return exp(-(te(y, pI(u)) * te(y, pJ(u)) / (te(y, pI(u)) + te(y, pJ(u)))) * td(y, pI(u), pJ(u)))
def rI(y: Nat, u: Nat, v: Nat) -> Real:
    c = pok(y, pI(u), pJ(u))
    d = pok(y, pI(v), pJ(v))
    p = cpe(y, c)
    q = cpe(y, d)
    dm = p * q * sum((pP(y, u, k) - pP(y, v, k)) ** 2 for k in range(3))
    dp = p * q * sum((pP(y, u, k) + pP(y, v, k)) ** 2 for k in range(3))
    dn = 4 * (p * sum(pP(y, u, k) ** 2 for k in range(3)) + q * sum(pP(y, v, k) ** 2 for k in range(3)))
    def row(j: Nat) -> Real:
        e = ra(j) * dm
        f = dp + ra(j) * dn
        return sum(rW(y, c, d, j, k) * exp(rD(y, c, d, j, k) * (e + thb(y, k) * f)) for k in range(5))
    return pK(y, u) * pK(y, v) * sum(row(j) for j in range(9))
assert all(pI(pid(i, j)) == max(i, j) and pJ(pid(i, j)) == min(i, j) for i in range(nP) for j in range(nP))
assert all(tn(y) <= nP and all(tK(y, i) < nP and all(0 < 2 * te(y, i) + 2 * ra(j) and 0 < 2 * te(y, i) + 2 * thb(y, k) for j in range(9) for k in range(5)) and all(pid(i, j) < npr(y) for j in range(tn(y))) for i in range(tn(y))) for y in range(nL))
@table(nL, nPP, nPP)
def rT0(y: Nat, u: Nat, v: Nat) -> Real:
    return rI(y, u, v) if v <= u and u < npr(y) else 0
@table(nL, nPP, nP, nO)
def rT1(y: Nat, u: Nat, k: Nat, s: Nat) -> Real:
    return sum(tC(y, s, l) * rT0(y, max(u, pid(k, l)), min(u, pid(k, l))) for l in range(tn(y))) if u < npr(y) else 0
@table(nL, nPP, nO, nO)
def rT2(y: Nat, u: Nat, r: Nat, s: Nat) -> Real:
    return sum(tC(y, r, k) * rT1(y, u, k, s) for k in range(tn(y))) if u < npr(y) else 0
@table(nL, nP, nO, nO, nO)
def rT3(y: Nat, i: Nat, q: Nat, r: Nat, s: Nat) -> Real:
    return sum(tC(y, q, j) * rT2(y, pid(i, j), r, s) for j in range(tn(y)))
def rT4(y: Nat, p: Nat, q: Nat, r: Nat, s: Nat) -> Real:
    return sum(tC(y, p, i) * rT3(y, i, q, r, s) for i in range(tn(y)))

def glow(c: Real, a: Real, r: Real, R: Real) -> Real:
    return c * exp(-a * (r * r)) if c < 0 else c * exp(-a * (R * R)) if 0 < c and r < R else 0
def ksD(m: Nat) -> Real: ...
def kwD(m: Nat) -> Real: ...
def ks(m: Nat) -> Real:
    return posi(ksD(m))
def cld(s: Real, d: Real) -> Real:
    return exp(-d / s) / sqrt(s) ** 3
def Kf(r: Real) -> Real:
    return sum(posi(kwD(m)) * cld(ks(m) + ks(m), r ** 2) for m in range(6))
def mesh1(i: Nat) -> Real:
    return i / 20000 if i < 200000 else 10 * exp((real(i) - 200000) / 100000) if i < 800000 else 0
def rlow(r: Real, R: Real) -> Real:
    return exp(-ra(0) * r ** 2) * (rd(0) + sum(glow(rd(j + 1), ra(j + 1) - ra(0), r, R) for j in range(8)))
assert ra(0) <= 0 and all(ra(0) <= ra(j + 1) for j in range(8))
def rchk(r: Real, R: Real) -> Real:
    w = min(rlow(r, R), 10000000)
    return min(w - 0.001, (1 / R if r < R else 0) - Kf(r) + 0.00001 - 1 / w)
assert all(0 <= rchk(mesh1(i), mesh1(i + 1)) for i in range(800000))

def bz(y: Nat, i: Nat) -> Real: ...
def bN(y: Nat) -> Nat: ...
def bA(y: Nat) -> Real:
    return posi(bz(y, 0))
def bB(y: Nat) -> Real:
    return posi(bz(y, 1))
def bZ(y: Nat) -> Real:
    return posi(bz(y, 2))
def bohr(y: Nat, n: Nat) -> Real:
    return -(bZ(y) / (real(n) + 1)) ** 2 / 2
def he(y: Nat, i: Nat) -> Real:
    return posi(te(y + dim(1), i) + -bB(y))
@table(4, dim(5), 3)
def hX(y: Nat, i: Nat, k: Nat) -> Real:
    return (te(y + dim(1), i) * tX(y + dim(1), i, k) + -bB(y) * 0) / he(y, i)
@table(4, 30, dim(5))
def hC(y: Nat, l: Nat, i: Nat) -> Real:
    return tC(y + dim(1), l, i) * exp(-(te(y + dim(1), i) * -bB(y) / he(y, i)) * sum(tX(y + dim(1), i, k) ** 2 for k in range(3)))
def hd(y: Nat, i: Nat, j: Nat) -> Real:
    return sum((hX(y, i, k) - hX(y, j, k)) ** 2 for k in range(3))
@table(4, dim(5), dim(5))
def hS(y: Nat, i: Nat, j: Nat) -> Real:
    return ovl(he(y, i), he(y, j), hd(y, i, j))
@table(4, dim(5), dim(5))
def hH(y: Nat, i: Nat, j: Nat) -> Real:
    m = he(y, i) * he(y, j) / (he(y, i) + he(y, j))
    return kfac(m, hd(y, i, j)) * hS(y, i, j) - bZ(y) * (exp(-m * hd(y, i, j)) * cou(he(y, i) + he(y, j), sum(((he(y, i) * hX(y, i, k) + he(y, j) * hX(y, j, k)) / (he(y, i) + he(y, j))) ** 2 for k in range(3))))
def hG(y: Nat, k: Nat, l: Nat) -> Real:
    return sum(hC(y, k, i) * sum(hC(y, l, j) * hS(y, i, j) for j in range(tn(y + dim(1)))) for i in range(tn(y + dim(1))))
def hE(y: Nat, k: Nat) -> Real:
    return sum(hC(y, k, i) * sum(hC(y, k, j) * hH(y, i, j) for j in range(tn(y + dim(1)))) for i in range(tn(y + dim(1))))
def bL(y: Nat) -> Real:
    return sum(bohr(y, bN(y)) - bohr(y, j + l) for l in range(bN(y)) for k in range(2 * l + 1) for j in range(bN(y) - l))
@table(4)
def bK(y: Nat) -> Real:
    return 1.2 * (bL(y) - sum(bohr(y, bN(y)) * hG(y, k, k) - hE(y, k) for k in range(tm(y + dim(1))))) - bohr(y, bN(y)) + 3 * bB(y)
assert all(0.000000001 <= te(y + dim(1), i) + -bB(y) for y in range(4) for i in range(tn(y + dim(1))))
assert all(psd(tm(y + dim(1)), lambda k, l: dl(k, l) - hG(y, k, l)) for y in range(4))

def sD(y: Nat, w: Nat, i: Nat, j: Nat) -> Nat: ...
def sG(y: Nat, w: Nat, i: Nat) -> Real: ...
def sC(y: Nat, p: Nat, q: Nat) -> Real: ...
def zig(n: Nat) -> Real:
    return real(n // 2) if n % 2 == 0 else -real(n // 2 + 1)
def sM(y: Nat, w: Nat, i: Nat, j: Nat) -> Real:
    return zig(sD(y, w, max(i, j), min(i, j))) * sG(y, w, i) * sG(y, w, j)
def s4(y: Nat, w: Nat, p: Nat, q: Nat, r: Nat, s: Nat) -> Real:
    return sM(y, w, p * tm(y) + q, r * tm(y) + s)
@table(nL, nO * nO, nO * nO)
def sX(y: Nat, i: Nat, j: Nat) -> Real:
    return sM(y, 3, i, j)
@table(nL, nO * nO, nO * nO)
def sR(y: Nat, i: Nat, j: Nat) -> Real:
    return rT4(y, i // tm(y), j // tm(y), i % tm(y), j % tm(y)) if i < tm(y) * tm(y) and j < tm(y) * tm(y) else 0
@table(nL, nO * nO, nO * nO)
def sRX(y: Nat, b: Nat, i: Nat) -> Real:
    return sum(sX(y, b, j) * sR(y, i, j) for j in range(tm(y) * tm(y))) if b < tm(y) * tm(y) and i < tm(y) * tm(y) else 0
def sV(y: Nat, p: Nat, q: Nat, r: Nat, s: Nat) -> Real:
    return s4(y, 0, p, q, r, s) + (s4(y, 1, p, r, s, q) - s4(y, 2, p, r, s, q)) - 2 * s4(y, 2, p, s, r, q)
def sW(y: Nat, p: Nat, q: Nat, r: Nat, s: Nat) -> Real:
    return (sV(y, p, q, r, s) + sV(y, q, p, s, r)) / 2
@table(nL, nO, nO)
def sU(y: Nat, p: Nat, q: Nat) -> Real:
    return sum(2 * s4(y, 0, r, q, r, p) + 2 * s4(y, 0, q, r, p, r) - s4(y, 0, r, q, p, r) - s4(y, 0, q, r, r, p) - (s4(y, 1, p, r, q, r) + 3 * s4(y, 2, p, r, q, r)) + sum((s4(y, 1, p, q, r, s) + s4(y, 1, r, s, p, q)) * sC(y, r, s) for s in range(tm(y))) for r in range(tm(y)))
@table(nL)
def sE(y: Nat) -> Real:
    return sum(2 * s4(y, 0, p, q, q, p) - 4 * s4(y, 0, p, q, p, q) - sum(s4(y, 1, p, q, r, s) * (sC(y, p, q) * sC(y, r, s)) for r in range(tm(y)) for s in range(tm(y))) for p in range(tm(y)) for q in range(tm(y)))
@table(nL, nP, nO)
def sS(y: Nat, i: Nat, l: Nat) -> Real:
    return sum(tC(y, l, j) * ovl(te(y, i), te(y, j), td(y, i, j)) for j in range(tn(y)))
assert all(psd(2 * tm(y), lambda p, q: dl(p, q) - dl(p % 2, q % 2) * sum(tC(y, p // 2, i) * sS(y, i, q // 2) for i in range(tn(y)))) for y in range(nL))
assert all(psd(tm(y) * tm(y), lambda i, j: sM(y, w, i, j)) for y in range(nL) for w in range(3))
assert all(psd(tm(y) * tm(y), lambda a, b: 2 * sX(y, a, b) - sum(sX(y, a, i) * sRX(y, b, i) for i in range(tm(y) * tm(y))) - 2 * sW(y, a // tm(y), a % tm(y), b // tm(y), b % tm(y))) for y in range(nL))

def tD(n: Nat) -> Nat: ...
def xD(n: Nat, c: Nat, k: Nat) -> Real: ...
def gty(n: Nat, b: Nat) -> Nat: ...
def vc(i: Nat) -> Nat: ...
def vk(i: Nat) -> Nat: ...
def vw(n: Nat, i: Nat) -> Real: ...
def v0(n: Nat, c: Nat) -> Real: ...
def par(i: Nat) -> Real: ...
def rq(n: Nat, m: Nat, c: Nat, i: Nat) -> Real: ...
def swD(m: Nat, i: Nat) -> Real: ...
def hard(w: Nat, c: Nat) -> Real: ...
def bp(n: Nat, c: Nat, i: Nat) -> Real: ...
def bc(n: Nat, c: Nat) -> Real: ...
def bk(i: Nat) -> Nat: ...
nN = dim(6)
nV = dim(7)
def tt(n: Nat) -> Real:
    return 3.7 + tD(n) / 10000
@table(nN, 10, 3)
def cx(n: Nat, c: Nat, k: Nat) -> Real:
    return nuc(tt(n), c, k) if c < 5 else xD(n, c, k)
def sw(m: Nat, i: Nat) -> Real:
    return posi(swD(m, i))
@table(6, 6)
def qe(m: Nat, i: Nat) -> Real:
    return 1 / (ks(m) + sw(m, i))
@table(nN, 6, 5, 6)
def qc(n: Nat, m: Nat, c: Nat, i: Nat) -> Real:
    return posi(kwD(m)) * rq(n, m, c, i) / sqrt(ks(m) + sw(m, i)) ** 3
def bty(b: Nat) -> Nat:
    return b - 2
@table(7201)
def mesh2(i: Nat) -> Real:
    return 0 if i == 0 or i == 7200 else exp(i / 280 - 14)
def vP(n: Nat, c: Nat, r: Real, R: Real, k: Nat) -> Real:
    return qm_below_poles(posi(hard(0, c)), -(par(0) * Zn(c)), 4, r, R, k) + sum(sum(qm_below_gaussian(qc(n, m, c, i), qe(m, i), 4, r, R, k) for i in range(m + 1)) for m in range(6)) + sum(qm_below_gaussian(-vw(n, i), ce(vk(i)), 4, r, R, k) if vc(i) == c else 0 for i in range(nV))
assert all(v0(n, c) <= vP(n, c, mesh2(i), mesh2(i + 1), 0) + sum(min(0, vP(n, c, mesh2(i), mesh2(i + 1), k + 1)) for k in range(4)) for n in range(nN) for c in range(5) for i in range(7200))
@table(9001)
def mesh3(i: Nat) -> Real:
    return 0 if i == 0 or i == 9000 else exp(i / 250 - 12) if i < 3000 else exp((real(i) - 3000) / 1200)
def bchk(n: Nat, c: Nat, r: Real, R: Real) -> Real:
    y = bty(c)
    return (posi(hard(1, c)) * (1 / R ** 2) + bA(y) * bZ(y) * (exp(-(2 * bB(y)) * R ** 2) / R) if r < R else 0) + glow(-(bA(y) * bK(y)), 2 * bB(y), r, R) + sum(glow(vw(n, i), ce(vk(i)), r, R) if vc(i) == c else 0 for i in range(nV)) + sum(glow(-bp(n, c, i), ce(bk(i)), r, R) for i in range(7))
assert all(bc(n, c) <= bchk(n, c, mesh3(i), mesh3(i + 1)) for n in range(nN) for c in range(6) for i in range(9000))
def ocell(n: Nat, w: Nat, c: Nat, r: Real, R: Real) -> Real:
    return (-(1 / thf(gty(n, 6 + c), r ** 2)) if c < 4 else 0) if w == 0 else glow(-bA(bty(c)), 2 * bB(bty(c)), r, R) if w == 1 else sum(glow(bp(n, c, i), ce(bk(i)), r, R) for i in range(7))
def ocen(w: Nat, c: Nat) -> Nat:
    return 6 + c if w == 0 and c < 4 else c
def ocon(n: Nat, w: Nat) -> Real:
    return 1 if w == 0 else par(1) - 8 * sum(posi(hard(1, c)) for c in range(6)) if w == 1 else par(2) + sum(bc(n, c) for c in range(6))
def obox(n: Nat, w: Nat, x: Real, y: Real, z: Real, h: Real) -> Real:
    def one(c: Nat) -> Real:
        d = sqrt((x - cx(n, ocen(w, c), 0)) ** 2 + (y - cx(n, ocen(w, c), 1)) ** 2 + (z - cx(n, ocen(w, c), 2)) ** 2)
        return ocell(n, w, c, max(0, d - 1.7321 * h), d + 1.7321 * h)
    return ocon(n, w) + sum(one(c) for c in range(6))
def oct(n: Nat, w: Nat, d: Nat, x: Real, y: Real, z: Real, h: Real) -> Nat:
    return 1 if d == 0 else 0 if 0 < obox(n, w, x, y, z, h) else sum(oct(n, w, d - 1, x + (i - 0.5) * h, y + (j - 0.5) * h, z + (k - 0.5) * h, h / 2) for i in range(2) for j in range(2) for k in range(2))
assert all(oct(n, w, 15, 0, 0, 0, 64) == 0 and 0 <= ocon(n, w) + sum(ocell(n, w, c, 50, 0) for c in range(6)) for n in range(nN) for w in range(3))
assert all(sum(cx(n, c, k) ** 2 for k in range(3)) <= real(14) ** 2 for n in range(nN) for c in range(10))
assert all(vc(i) < 5 for i in range(nV))
def qE(n: Nat, m: Nat) -> Real:
    return sum(rq(n, m, c, i) * cld(sw(m, i) + sw(m, j), sum((cx(n, c, k) - cx(n, d, k)) ** 2 for k in range(3))) * rq(n, m, d, j) for c in range(5) for i in range(m + 1) for d in range(5) for j in range(m + 1))
def onsE(n: Nat) -> Real:
    return sum(posi(kwD(m)) * (7 * cld(ks(m) + ks(m), 0) + qE(n, m) / 2) for m in range(6)) + 0.00091

def rk(n: Nat, r: Nat) -> Nat: ...
def rc(n: Nat, r: Nat) -> Nat: ...
def rX(n: Nat, r: Nat, k: Nat) -> Real: ...
def keep(i: Nat, j: Nat) -> Nat: ...
nF = dim(8)
nZ = nF + dim(9)
nR = nZ + dim(10)
nK = dim(11)
def re(n: Nat, r: Nat) -> Real:
    return ce(rk(n, r))
@table(nN, nR, 3)
def rx(n: Nat, r: Nat, k: Nat) -> Real:
    return rX(n, r, k) + cx(n, rc(n, r), k)
def rdd(n: Nat, r: Nat, s: Nat) -> Real:
    return sum((rx(n, r, k) - rx(n, s, k)) ** 2 for k in range(3))
def al(r: Nat) -> Real:
    return par(1) if r < nF else par(3) if r < nZ else 0
def be(r: Nat) -> Real:
    return par(2) if r < nF else 0 if r < nZ else -1
def vd(n: Nat, i: Nat, j: Nat) -> Real:
    return sum((cx(n, vc(i), k) - cx(n, vc(j), k)) ** 2 for k in range(3))
@table(nK, nK, nV, nV)
def qU(a: Nat, b: Nat, i: Nat, j: Nat) -> Real:
    return -((ce(a) + ce(b)) / (ce(a) + ce(b) + ce(vk(i)) + ce(vk(j))))
@table(nN, nK, nK, nV, nV)
def qW(n: Nat, a: Nat, b: Nat, i: Nat, j: Nat) -> Real:
    s = ce(a) + ce(b) + ce(vk(i)) + ce(vk(j))
    return 0 if i < j or keep(i, j) == 0 else two(i, j) * vw(n, i) * vw(n, j) * (pf(s) * exp(-(ce(vk(i)) * ce(vk(j)) / s) * vd(n, i, j)))
@table(nN)
def q0(n: Nat) -> Real:
    return sum(abs(two(i, j) * vw(n, i) * vw(n, j)) * exp(-(ce(vk(i)) * ce(vk(j)) / (ce(vk(i)) + ce(vk(j)))) * vd(n, i, j)) if keep(i, j) == 0 else 0 for i in range(nV) for j in range(i + 1))
def gVV(n: Nat, r: Nat, s: Nat) -> Real:
    a = rk(n, r)
    b = rk(n, s)
    @table(3)
    def P(k: Nat) -> Real:
        return (ce(a) * rx(n, r, k) + ce(b) * rx(n, s, k)) / (ce(a) + ce(b))
    @table(nV)
    def e(i: Nat) -> Real:
        return ce(vk(i)) * sum((P(k) - cx(n, vc(i), k)) ** 2 for k in range(3))
    return exp(-(ce(a) * ce(b) / (ce(a) + ce(b))) * rdd(n, r, s)) * (q0(n) * pf(ce(a) + ce(b)) + sum(0 if keep(i, j) == 0 else qW(n, a, b, i, j) * exp(qU(a, b, i, j) * (e(i) + e(j))) for i in range(nV) for j in range(i + 1)))
@table(nN, nF, nV, 3)
def lP(n: Nat, s: Nat, i: Nat, k: Nat) -> Real:
    return (ce(vk(i)) * cx(n, vc(i), k) + re(n, s) * rx(n, s, k)) / (ce(vk(i)) + re(n, s))
@table(nN, nF, nV)
def lK(n: Nat, s: Nat, i: Nat) -> Real:
    return vw(n, i) * exp(-(ce(vk(i)) * re(n, s) / (ce(vk(i)) + re(n, s))) * sum((cx(n, vc(i), k) - rx(n, s, k)) ** 2 for k in range(3)))
@table(dim(0), nK, nV)
def lM(a: Nat, b: Nat, i: Nat) -> Real:
    return -(ce(a) * (ce(vk(i)) + ce(b)) / (ce(a) + (ce(vk(i)) + ce(b))))
@table(dim(0), nK, nV)
def lF(a: Nat, b: Nat, i: Nat) -> Real:
    return pf(ce(a) + (ce(vk(i)) + ce(b)))
def gLV(n: Nat, r: Nat, s: Nat) -> Real:
    a = rk(n, r)
    b = rk(n, s)
    def one(i: Nat) -> Real:
        x = rx(n, r, 0) - lP(n, s, i, 0)
        y = rx(n, r, 1) - lP(n, s, i, 1)
        z = rx(n, r, 2) - lP(n, s, i, 2)
        d = lM(a, b, i) * (x * x + y * y + z * z)
        w = lK(n, s, i) * lF(a, b, i) * exp(d)
        return (be(r) - al(r) * lM(a, b, i) * (3 + d + d)) * w if r < nZ else -w
    return sum(one(i) for i in range(nV))
def gV(n: Nat, r: Nat, s: Nat) -> Real:
    return sum(lK(n, s, i) * (lF(rk(n, r), rk(n, s), i) * exp(lM(rk(n, r), rk(n, s), i) * sum((rx(n, r, k) - lP(n, s, i, k)) ** 2 for k in range(3)))) for i in range(nV))
def gS(n: Nat, r: Nat, s: Nat) -> Real:
    return ovl(re(n, r), re(n, s), rdd(n, r, s))
def gLL(n: Nat, r: Nat, s: Nat) -> Real:
    m = re(n, r) * re(n, s) / (re(n, r) + re(n, s))
    d = rdd(n, r, s)
    return (al(r) * al(s) * (m ** 2 * (15 - 20 * (m * d) + 4 * (m * d) ** 2)) + (al(r) * be(s) + be(r) * al(s)) * kfac(m, d) + be(r) * be(s)) * gS(n, r, s)
def gL(n: Nat, r: Nat, s: Nat) -> Real:
    return (al(r) * kfac(re(n, r) * re(n, s) / (re(n, r) + re(n, s)), rdd(n, r, s)) + be(r)) * gS(n, r, s)
def gR(n: Nat, r: Nat, s: Nat) -> Real:
    return gLL(n, r, s) + (gLV(n, r, s) if s < nF else 0) + (gLV(n, s, r) if r < nF else 0) + (gVV(n, r, s) if r < nF and s < nF else 0)
def gA(n: Nat, r: Nat, s: Nat) -> Real:
    return gL(n, r, s) + gV(n, r, s) if r < nF and s < nF else 0
def gB(n: Nat, r: Nat, s: Nat) -> Real:
    return gL(n, r, s) if (nF <= r and r < nZ) and (nF <= s and s < nZ) else 0
@table(nN, nR, nR)
def gG(n: Nat, r: Nat, s: Nat) -> Real:
    return 0 if r < s else two(r, s) * (gR(n, r, s) / posi(par(4)) + gA(n, r, s) + gB(n, r, s))

def xb(w: Nat, n: Nat, r: Nat, k: Nat) -> Nat: ...
def xs(n: Nat, r: Nat) -> Real: ...
def pst(b: Nat) -> Nat: ...
def kst(b: Nat) -> Nat: ...
def fg(k: Nat) -> Nat: ...
def mL(n: Nat, k: Nat, j: Nat) -> Real: ...
def gce(b: Nat) -> Nat: ...
nM = dim(12)
nJ = dim(13)
def fy(n: Nat, k: Nat) -> Nat:
    return gty(n, fg(k))
def fC(n: Nat, k: Nat, i: Nat) -> Real:
    return tC(fy(n, k), k - kst(fg(k)), i)
def xv(n: Nat, r: Nat, k: Nat) -> Real:
    return xs(n, r) * zig(xb(0, n, r, k) + 256 * xb(1, n, r, k) + 65536 * xb(2, n, r, k) + 16777216 * xb(3, n, r, k))
@table(nN, nM, nM)
def yY(n: Nat, k: Nat, l: Nat) -> Real:
    return xv(n, nZ + k, l)
@table(nN, nM, nR)
def xX(n: Nat, l: Nat, r: Nat) -> Real:
    return xv(n, r, l) if r < nZ else sum(fC(n, k, r - nZ - pst(fg(k))) * yY(n, k, l) if pst(fg(k)) <= r - nZ and r - nZ < pst(fg(k)) + tn(fy(n, k)) else 0 for k in range(nM))
@table(nN, nR, nM)
def gX(n: Nat, r: Nat, l: Nat) -> Real:
    return sum(gG(n, r, s) * xX(n, l, s) for s in range(r + 1))
@table(nN, nF, dim(10))
def fS(n: Nat, s: Nat, i: Nat) -> Real:
    return gS(n, nZ + i, s)
@table(nN, nM, nF)
def fF(n: Nat, k: Nat, s: Nat) -> Real:
    return sum(fC(n, k, i) * fS(n, s, pst(fg(k)) + i) for i in range(tn(fy(n, k))))
@table(nN, nM, nM)
def fD(n: Nat, l: Nat, k: Nat) -> Real:
    return dl(k, l) - sum(fF(n, k, s) * xX(n, l, s) for s in range(nF))
@table(6)
def lam(c: Nat) -> Real:
    return bA(bty(c)) * 6 * bL(bty(c))
def uU(n: Nat, b: Nat, k: Nat, l: Nat) -> Real:
    return sU(gty(n, b), k - kst(b), l - kst(b)) if (kst(b) <= k and k < kst(b) + tm(gty(n, b))) and (kst(b) <= l and l < kst(b) + tm(gty(n, b))) else 0
def cC(n: Nat, k: Nat, l: Nat) -> Real:
    return sum(uU(n, 6 + b, k, l) for b in range(4)) + sum(mL(n, k, j) * mL(n, l, j) for j in range(nJ)) + 2 * yY(n, k, l) - sum(xX(n, k, r) * gX(n, r, l) for r in range(nR)) - sum(lam(c) * sum(fD(n, k, kst(c) + i) * fD(n, l, kst(c) + i) for i in range(tm(gty(n, c)))) for c in range(6))
assert all(psd(nM, lambda k, l: cC(n, k, l)) for n in range(nN))
assert all(pst(fg(k)) + tn(fy(n, k)) <= dim(10) and all(rk(n, nZ + (pst(fg(k)) + i)) == tcl(fy(n, k), tK(fy(n, k), i)) and rc(n, nZ + (pst(fg(k)) + i)) == gce(fg(k)) and all(rX(n, nZ + (pst(fg(k)) + i), j) == tX(fy(n, k), i, j) for j in range(3)) for i in range(tn(fy(n, k)))) for n in range(nN) for k in range(nM))
assert all(gce(b) == b and kst(b) + tm(gty(n, b)) <= nM and all(fg(kst(b) + i) == b for i in range(tm(gty(n, b)))) for n in range(nN) for b in range(10))
assert all(all(gty(n, c) == bty(c) + dim(1) for c in range(6)) and all(gty(n, 6 + b) < nL for b in range(4)) for n in range(nN))
assert 0 <= par(3)
@table(nN, dim(10), nJ)
def mC(n: Nat, r: Nat, j: Nat) -> Real:
    return sum(fC(n, k, r - pst(fg(k))) * mL(n, k, j) if pst(fg(k)) <= r and r < pst(fg(k)) + tn(fy(n, k)) else 0 for k in range(nM))
def mT(n: Nat) -> Real:
    return sum(gS(n, nZ + r, nZ + s) * sum(mC(n, r, j) * mC(n, s, j) for j in range(nJ)) for r in range(dim(10)) for s in range(dim(10)))
tau = par(1) + par(3) + 8 * sum(posi(hard(0, c)) for c in range(5))
def efer(n: Nat) -> Real:
    return sum(v0(n, c) for c in range(5)) - par(2) - posi(par(4))
@table(nN)
def lowE(n: Nat) -> Real:
    return show(14 * efer(n) - 2 * mT(n) - onsE(n) + sum(sE(gty(n, 6 + b)) for b in range(4)) + enuc(tt(n)))

def uT(n: Nat) -> Nat: ...
def uG(n: Nat, p: Nat, k: Nat) -> Real: ...
def uC(n: Nat, a: Nat, p: Nat) -> Real: ...
def ucD(n: Nat, a: Nat) -> Real: ...
def ugm(a: Nat) -> Nat: ...
uN = dim(14)
uB = dim(15)
uM = dim(16)
def ut(n: Nat) -> Real:
    return 3.7 + uT(n) / 10000
def um(n: Nat) -> Real:
    return (ut(n) + ut(n + 1)) / 2
def ueta(n: Nat) -> Real:
    return ((ut(n + 1) - ut(n)) * Lw(um(n))) ** 2 / 12
@table(uN)
def ua(n: Nat) -> Real:
    return (1 - 0.621 * ueta(n)) / (1 + 4 * ueta(n))
def ub(n: Nat) -> Real:
    return (1 + 1.34 * ueta(n)) / (1 + 4 * ueta(n))
def ue(n: Nat, p: Nat) -> Real:
    return posi(uG(n, p, 3))
def ud(n: Nat, p: Nat, q: Nat) -> Real:
    return sum((uG(n, p, k) - uG(n, q, k)) ** 2 for k in range(3))
@table(uN, uB, uB)
def uS(n: Nat, p: Nat, q: Nat) -> Real:
    return ovl(ue(n, p), ue(n, q), ud(n, p, q))
@table(uN, uB, uB)
def up(n: Nat, p: Nat, q: Nat) -> Real:
    return ue(n, p) + ue(n, q)
@table(uN, uB, uB, 3)
def uP(n: Nat, p: Nat, q: Nat, k: Nat) -> Real:
    return (ue(n, p) * uG(n, p, k) + ue(n, q) * uG(n, q, k)) / (ue(n, p) + ue(n, q))
@table(uN, uB, uB)
def uK(n: Nat, p: Nat, q: Nat) -> Real:
    return exp(-(ue(n, p) * ue(n, q) / (ue(n, p) + ue(n, q))) * ud(n, p, q))
def uH(n: Nat, p: Nat, q: Nat) -> Real:
    return kfac(ue(n, p) * ue(n, q) / (ue(n, p) + ue(n, q)), ud(n, p, q)) * uS(n, p, q) - ua(n) * sum(Zn(a) * (uK(n, p, q) * cou(up(n, p, q), sum((uP(n, p, q, k) - nuc(um(n), a, k)) ** 2 for k in range(3)))) for a in range(5))
@table(uN, uB, uB)
def ui(n: Nat, p: Nat, q: Nat) -> Real:
    return 1 / up(n, p, q)
def soft(w: Real, d: Real) -> Real:
    r = sqrt(d)
    return fzero(d / w) * (2 / sqrt(pi * w)) if d < 0.000000000001 else erf(r / sqrt(w)) / r
def uE(n: Nat, p: Nat, q: Nat, r: Nat, s: Nat) -> Real:
    return uS(n, p, q) * uS(n, r, s) * soft(ui(n, p, q) + ui(n, r, s), sum((uP(n, p, q, k) - uP(n, r, s, k)) ** 2 for k in range(3)))
@table(uN, uM, uM)
def uW(n: Nat, i: Nat, j: Nat) -> Real:
    return sum(uC(n, j, p) * sum(uS(n, p, q) * uC(n, i, q) for q in range(uB)) for p in range(uB)) - sum(uW(n, k, j) * uW(n, k, i) / uW(n, k, k) for k in range(i))
@table(uN, uM, uB)
def uO(n: Nat, i: Nat, p: Nat) -> Real:
    return (uC(n, i, p) - sum(uW(n, k, i) / sqrt(uW(n, k, k)) * uO(n, k, p) for k in range(i))) / sqrt(uW(n, i, i))
def unr(n: Nat, I: Nat) -> Real:
    return sum((ucD(n, a) if ugm(a) == I else 0) ** 2 for a in range(uM))
@table(uN, 7, uM)
def uc(n: Nat, I: Nat, a: Nat) -> Real:
    return (ucD(n, a) if ugm(a) == I else 0) / sqrt(unr(n, I))
def ux(n: Nat, k: Nat, a: Nat) -> Real:
    return sum(uc(n, I, a) ** 2 for I in range(7)) if k == 0 else uc(n, k - 1, a) ** 2 if k < 8 else uc(n, k - 8, a)
@table(uN, uB, uB, 15)
def uX(n: Nat, p: Nat, q: Nat, k: Nat) -> Real:
    return sum(ux(n, k, a) * (uO(n, a, p) * uO(n, a, q)) for a in range(uM))
@table(uN, uB, uB, 15)
def uY(n: Nat, p: Nat, q: Nat, k: Nat) -> Real:
    return (-0.5 if k == 0 else 0.5) * uX(n, p, q, k)
def uD(n: Nat, p: Nat, q: Nat, r: Nat, s: Nat) -> Real:
    return uE(n, p, q, r, s) * (sum(uY(n, p, r, k) * uX(n, q, s, k) + uY(n, p, s, k) * uX(n, q, r, k) for k in range(15)) - 4 * sum(uY(n, p, q, k) * uX(n, r, s, k) for k in range(8)))
def uV(n: Nat) -> Real:
    return sum(two(p, r) * sum(two(p, q) * sum(two(r, s) * uD(n, p, q, r, s) for s in range(r + 1)) for q in range(p + 1)) for p in range(uB) for r in range(p + 1))
def uB1(n: Nat) -> Real:
    return 2 * sum(uX(n, p, q, 0) * uH(n, p, q) for p in range(uB) for q in range(uB)) + ub(n) * uV(n)
def upE(n: Nat) -> Real:
    return show((1 + 4 * ueta(n)) * uB1(n) + ((1 + 1.34 * ueta(n)) * enuc(um(n)) + 14 * ueta(n)))
assert all(all(0 < uW(n, i, i) for i in range(uM)) and all(0 < unr(n, I) for I in range(7)) and 12 * ueta(n) <= 0.01 for n in range(uN))

nI = nN - 1
assert tD(0) == 0 and tD(nI) == 31000 and uT(0) == 0 and uT(uN) == 31000
assert par(5) <= 0.0009 and 0 <= tau and 0 <= par(0) and 0 <= par(6) and par(6) * tau * (1 + 4 * par(5)) <= 1 and 1 <= par(6) * par(0) * (1 - 0.621 * par(5)) and par(6) * (1 + 1.34 * par(5)) <= 1
assert all(tt(n) < tt(n + 1) and ((tt(n + 1) - tt(n)) * Lw(tt(n))) ** 2 <= 4 * par(5) for n in range(nI))
assert all(ut(n) < ut(n + 1) and uT(n + 1) <= 31000 for n in range(uN))
assert -39.54114 <= show(sum((tt(n + 1) - tt(n)) * (par(6) * ((lowE(n) + lowE(n + 1)) / 2 - tau * 14 * par(5))) for n in range(nI)) / 3.1)
assert show(sum((ut(n + 1) - ut(n)) * upE(n) for n in range(uN)) / 3.1) < -37.65328
```

The certificate's arrays, by value or by size: tcl: 9 × 25; tK: 9 × 147; tX: 9 × 147 × 3; tC: 9 × 33 × 147; tn = [46, 62, 46, 46, 62, 147, 147, 68, 147]; tm = [23, 33, 23, 23, 33, 30, 30, 14, 30]; ra = [-0.15552, -0.1296, -0.09072, -0.0, 0.5, 2.2, 9.0, 45.0, 350.0]; rd: 9; thp: 5 × 3; pI: 1953; pJ: 1953; sD: 5 × 4 × 1089 × 1089; sG: 5 × 4 × 1089; sC: 5 × 33 × 33; bz = [[0.434, 0.05875, 7.19], [0.463, 0.04285, 8.99], [0.28, 0.081, 4.66], [0.14, 0.0005, 3.65]]; bN = [4, 4, 3, 4]; ksD = [20863.01078630747, 1000.0399036807592, 139.90565783898154, 34.07538581184553, 11.373312767496252, 4.987408475310214]; kwD = [97091.4703221806, 2760.1549324931334, 257.6988384053221, 47.21317381039755, 12.555920032391287, 3.4362040694175517]; tD = [0, 1699, 3467, 5305, 7216, 9203, 11269, 13417, 15649, 17969, 20380, 22884, 25487, 28191, 31000]; xD: 15 × 10 × 3; gty: 15 × 10; vc: 76; vk: 76; vw: 15 × 76; v0: 15 × 5; par: 7; rq: 15 × 6 × 5 × 6; swD: 6 × 6; hard: 2 × 6; bp: 15 × 6 × 7; bc: 15 × 6; bk = [225, 226, 227, 228, 229, 230, 231]; rk: 15 × 2285; rc: 15 × 2285; rX: 15 × 2285 × 3; keep: 76 × 76; xb: 4 × 15 × 1548 × 266; xs: 15 × 1548; pst = [0, 147, 294, 441, 588, 656, 803, 849, 895, 941, 1003]; kst = [0, 30, 60, 90, 120, 134, 164, 187, 210, 233, 266]; fg: 266; mL: 15 × 266 × 10; gce = [0, 1, 2, 3, 4, 5, 6, 7, 8, 9]; uT: 21; uG: 20 × 76 × 4; uC: 20 × 39 × 76; ucD: 20 × 39; ugm = [0, 1, 2, 3, 4, 5, 6, 0, 0, 0, 0, 0, 1, 1, 1, 1, 1, 2, 2, 2, 2, 2, 3, 3, 3, 3, 3, 4, 4, 4, 4, 5, 5, 5, 5, 6, 6, 6, 6]; ceD: 232; dim = [232, 5, 62, 33, 15, 147, 15, 76, 352, 930, 1003, 23, 266, 10, 20, 76, 39].

The calls to `show` printed:

```text
[-39.67160189189684412619519 +/- 9.37e-15]
[-39.67566671753026563349009 +/- 6.92e-15]
[-39.74986384047683303163967 +/- 9.60e-15]
[-39.65868887147457973185727 +/- 7.63e-15]
[-39.58095568070170491500881 +/- 8.17e-15]
[-39.64288841696528159497248 +/- 8.63e-15]
[-39.63237613306287514258752 +/- 8.55e-15]
[-39.56283771024196086255054 +/- 7.04e-15]
[-39.53283027672766941282290 +/- 7.45e-15]
[-39.53831293140571175037667 +/- 1.01e-14]
[-39.52213971410474746548402 +/- 8.73e-15]
[-39.50327357692922253251666 +/- 7.86e-15]
[-39.53251004320016408211114 +/- 1.26e-14]
[-39.52880505564986905395197 +/- 8.62e-15]
[-39.48402098960816689054987 +/- 7.93e-15]
[-39.54113261012948246295173 +/- 8.87e-15]
[-37.63306001456541847322024 +/- 6.82e-9]
[-37.64563937160355868230543 +/- 6.84e-9]
[-37.64011954453881844684382 +/- 7.00e-9]
[-37.65013612353383592318279 +/- 6.68e-9]
[-37.65360960309423407621487 +/- 6.77e-9]
[-37.65623206476244724458247 +/- 5.72e-9]
[-37.65800018785801510715072 +/- 5.53e-9]
[-37.65918664815002964846302 +/- 5.47e-9]
[-37.65990162298135100760188 +/- 5.26e-9]
[-37.65975033134310353752361 +/- 5.30e-9]
[-37.65956488421934157673210 +/- 5.56e-9]
[-37.65895992481708584587174 +/- 5.95e-9]
[-37.65807724147219775687190 +/- 6.06e-9]
[-37.65567206863098403957224 +/- 6.38e-9]
[-37.65696536251527013622331 +/- 6.30e-9]
[-37.65433318938446981272161 +/- 6.71e-9]
[-37.65274375384283286546938 +/- 6.77e-9]
[-37.65128460601318017772488 +/- 7.14e-9]
[-37.64964687597491773199399 +/- 6.61e-9]
[-37.64810174411886755166390 +/- 6.31e-9]
[-37.65328729023472159598285 +/- 6.26e-9]
```

## Proof

Comments that start with `-->` or `/->` are Lean's own output: what is new in the first goal and its hypotheses before the next tactic, apart from very long entries. In them, … is a subterm that hasn't changed since that goal or hypothesis was last shown.

```lean
-- Left out here: 1393 repetitive declarations (Config, unit, unitOf, …, nsq).
section
noncomputable section
namespace B
open QM Finset Real Numerics
lemma pt_n (f) : ‖pt f‖^2 = ∑ k ∈ range 3, f k^2 := by simp [nsq, pt, sum_range_succ]
lemma pt_d (f g) : ‖pt f - pt g‖^2 = ∑ k ∈ range 3, (f k - g k)^2 := by simp [nsq, pt, sum_range_succ]
lemma pt_add (f g) : pt f + pt g = pt fun k => f k + g k := by ext k; fin_cases k <;> simp [pt]
def gs (a : ℝ) (A x : Space) : ℝ := exp (-a * ‖x - A‖^2)
lemma gs_pos (a A x) : 0 < gs a A x := exp_pos _
lemma gs_le {a} (h : 0 ≤ a) (A x) : gs a A x ≤ 1 := exp_le_one_iff.2 (by nlinarith [sq_nonneg ‖x-A‖])
lemma gs_gto (a A) : gs a A = gto a A 0 := by ext; simp [gs, gto]
lemma gs_h (a A x) : gs a A x = hermiteGauss a 0 (A - x) := by simp [gs, hermiteGauss, qm_gauss_derivative, norm_sub_rev]
@[fun_prop] lemma gs_tr {a A} (h : 0 < a) : Trial (gs a A) := gs_gto a A ▸ trial_gto h
@[fun_prop] lemma gs_sm {a A n} : ContDiff ℝ n (gs a A) := (contDiff_const.mul ((contDiff_id.sub contDiff_const).norm_sq ℝ)).exp
lemma pc_pt (a b f g) : productCentre a (pt f) b (pt g) = pt fun k => (a * f k + b * g k) / (a+b) := by
  ext k; fin_cases k <;> simp [pt, productCentre]
lemma gs_mul {a b} (h : 0 < a + b) (A B x) : gs a A x * gs b B x = exp (-(a*b/(a+b)) * ‖A-B‖^2) * gs (a+b) (productCentre a A b B) x := by
  simp only [gs, ← exp_add, nsq, productCentre, PiLp.sub_apply]; congr 1; field_simp; ring
lemma gs_sh (a A R x) : gs a (A+R) x = gs a A (x-R) := by simp only [gs, sub_add_eq_sub_sub_swap]
lemma pf_eq {p} (h : 0 < p) : √(π/p)^3 = pf p := by rw [pow_succ, sq_sqrt (by positivity)]; /-> ⊢ π / p * √(π / p) = pf p -/ rfl
lemma gs_int {a} (h : 0 < a) (A) : ∫ x, gs a A x = pf a := by
  simpa [← gs_h, gs, pf_eq h] using hermiteGauss_gaussian (l := 0) (P := A) (C := A) h le_rfl |>.trans (by simp [hermiteGauss, qm_gauss_derivative, pf_eq h] : _ = pf a)
lemma gs_ov {a b} (h : 0 < a + b) (A B) : ∫ x, gs a A x * gs b B x = ovl a b (‖A-B‖^2) := by
  simp only [gs_mul h, integral_const_mul, gs_int h, ovl, mul_comm (pf _)]
lemma gs_three {p a b} (hp : 0 < p) (ha : 0 < a) (hb : 0 < b) (P A B) : ∫ x, gs a A x * gs b B x * gs p P x =
    pf (p+a+b) * exp (-(a*b/(p+a+b)) * ‖A-B‖^2) * exp (-(p/(p+a+b)) * (a * ‖P-A‖^2 + b * ‖P-B‖^2)) := by
  simp only [gs_mul (add_pos ha hb), mul_assoc, integral_const_mul]
  --> ⊢ rexp (-(a * b / (a + b)) * ‖A - B‖ ^ 2) * ∫ (a_1 : Space), gs (a + b) (productCentre a A b B) a_1 * gs p P a_1 = pf (p + a + b) * (… * …)
  rw [gs_ov (by positivity), ovl, mul_left_comm, ← exp_add, ← exp_add, show a+b+p = p+a+b by ring]; congr 2
  --> ⊢ -(a * b / (a + b)) * ‖A - B‖ ^ 2 + -((a + b) * p / (p + a + b)) * ‖productCentre a A b B - P‖ ^ 2 = -(a * b / (p + a + b)) * ‖A - B‖ ^ 2 + -(p / (p + a + b)) * (a * ‖P - A‖ ^ 2 + b * ‖P - B‖ ^ 2)
  simp only [nsq, productCentre, PiLp.sub_apply]; field_simp; ring
lemma fzero_eq (x) : fzero x = boys 0 x := by
  unfold fzero; split_ifs with h; /-> h : x < 1e-4  ⊢ boys 0 x = boys 0 x -/ rfl
  --> h : ¬x < 1e-4  ⊢ 0.5 * erf √x * √(π / x) = boys 0 x
  have x0 : 0 < x := by linarith
  have s0 := sqrt_pos.2 x0
  --> s0 : 0 < √x
  have := softCoulomb_eq_erf (√x) one_ne_zero
  --> this : softCoulomb (√x) 1 = erf (√x * 1) / 1
  rw [softCoulomb_eq_boys] at this; simp only [one_pow, mul_one, div_one, sq_sqrt x0.le] at this
  --> this : 2 * √x / √π * boys 0 x = erf √x
  rw [← this, sqrt_div pi_pos.le]; field_simp; /-> ⊢ 0.5 * 2 * boys 0 x = boys 0 x -/ ring
lemma hc0 (p X) : hermiteCoulomb 0 p 0 X = fzero (p * ‖X‖^2) := by
  rw [show (0 : Fin 3 → ℕ) = ![0,0,0] by decide, hermiteCoulomb_zero, nsq, fzero_eq]; /-> ⊢ (-2 * p) ^ 0 * boys 0 (p * (X.ofLp 0 ^ 2 + X.ofLp 1 ^ 2 + X.ofLp 2 ^ 2)) = boys 0 (p * (X.ofLp 0 ^ 2 + X.ofLp 1 ^ 2 + X.ofLp 2 ^ 2)) -/ simp
lemma gs_cou {p} (h : 0 < p) (P C) : ∫ x, 1/‖x-C‖ * gs p P x = cou p (‖P-C‖^2) := by
  simp only [gs_h, hermiteGauss_coulomb h, hc0, cou]
def Lg (α β a : ℝ) (A x : Space) : ℝ := (α * kfac a (‖x-A‖^2) + β) * gs a A x
def ll : Fin 4 → Fin 3 → ℕ := ![![0,0,0],![2,0,0],![0,2,0],![0,0,2]]
lemma gd2 (p x) : qm_gauss_derivative 2 p x = 4*p^2*x^2-2*p := by simp [qm_gauss_derivative]; ring
lemma gd0 (p x) : qm_gauss_derivative 0 p x = 1 := by simp [qm_gauss_derivative]
lemma gd4 (p x) : qm_gauss_derivative 4 p x = 16*p^4*x^4-48*p^3*x^2+12*p^2 := by simp [qm_gauss_derivative]; ring
lemma Lg_h (α β a A x) : Lg α β a A x = ∑ i, ![β,-α/2,-α/2,-α/2] i * hermiteGauss a (ll i) (A-x) := by
  rw [Lg, gs, norm_sub_rev]; generalize A - x = y
  --> y : Space
  --> ⊢ (α * kfac a (‖y‖ ^ 2) + β) * rexp (-a * ‖y‖ ^ 2) = ∑ i, ![β, -α / 2, -α / 2, -α / 2] i * hermiteGauss a (ll i) y
  simp [Fin.sum_univ_four, hermiteGauss, Fin.prod_univ_three, ll, gd0, gd2, kfac, nsq]; ring
@[fun_prop] lemma Lg_tr {α β a A} (h : 0 < a) : Trial (Lg α β a A) := by
  rw [funext (Lg_h α β a A)]; /-> ⊢ Trial fun x => ∑ i, ![β, -α / 2, -α / 2, -α / 2] i * hermiteGauss a (ll i) (A - x) -/ fun_prop (disch := assumption)
lemma Lg_Lg {a b} (ha : 0 < a) (hb : 0 < b) (α β γ δ A B) : ∫ x, Lg α β a A x * Lg γ δ b B x =
    (α*γ*((a*b/(a+b))^2 * (15 - 20*(a*b/(a+b)*‖A-B‖^2) + 4*(a*b/(a+b)*‖A-B‖^2)^2)) + (α*δ+β*γ) * kfac (a*b/(a+b)) (‖A-B‖^2) + β*δ) * ovl a b (‖A-B‖^2) := by
  simp only [Lg_h]; rw [integral_sum_mul_sum _ _ _ _ (by intros; /-> i✝ : Fin (Nat.succ 0).succ.succ.succ;  a✝¹ : i✝ ∈ univ;  j✝ : Fin (Nat.succ 0).succ.succ.succ;  a✝ : j✝ ∈ univ  ⊢ Integrable (fun x => hermiteGauss a (ll i✝) (A - x) * hermiteGauss b (ll j✝) (B - x)) volume -/ fun_prop (disch := assumption))]
  --> ⊢ ∑ i, ∑ j, (![β, -α / 2, -α / 2, -α / 2] i * ∫ (x : Space), hermiteGauss a (ll i) (A - x) * hermiteGauss b (ll j) (B - x)) * ![δ, -γ / 2, -γ / 2, -γ / 2] j = …
  simp only [hermiteGauss_overlap ha hb.le, pf_eq (add_pos ha hb), ovl]
  --> ⊢ ∑ x, ∑ x_1, ![β, -α / 2, -α / 2, -α / 2] x * ((-1) ^ (ll x_1 0 + ll x_1 1 + ll x_1 2) * pf (a + b) * hermiteGauss (a * b / (a + b)) (ll x + ll x_1) (A - B)) * ![δ, -γ / 2, -γ / 2, -γ / 2] x_1 = … * (pf (a + b) * rexp (-(a * b / (a + b)) * ‖A - B‖ ^ 2))
  generalize A - B = y; generalize a*b/(a+b) = m
  --> y : Space;  m : ℝ
  --> ⊢ ∑ x, ∑ x_1, ![β, -α / 2, -α / 2, -α / 2] x * (… * hermiteGauss m (ll x + ll x_1) y) * ![δ, -γ / 2, -γ / 2, -γ / 2] x_1 = (α * γ * (m ^ 2 * (15 - 20 * (m * ‖y‖ ^ 2) + 4 * (m * ‖y‖ ^ 2) ^ 2)) + (α * δ + β * γ) * kfac m (‖y‖ ^ 2) + β * δ) * (pf (a + b) * rexp (-m * ‖y‖ ^ 2))
  simp [Fin.sum_univ_four, hermiteGauss, Fin.prod_univ_three, ll, gd0, gd2, gd4, kfac, nsq]; ring
lemma Lg_gs {a b} (ha : 0 < a) (hb : 0 < b) (α β A B) : ∫ x, Lg α β a A x * gs b B x =
    (α * kfac (a*b/(a+b)) (‖A-B‖^2) + β) * ovl a b (‖A-B‖^2) := by
  simpa [Lg] using Lg_Lg ha hb α β 0 1 A B
lemma lap_gs (a A x) : lap (gs a A) x = -2 * Lg 1 0 a A x := by
  rw [gs_gto, lap_gto]; simp [Lg, kfac, gs, gto, Fin.sum_univ_three, Fin.prod_univ_three, nsq]; ring
def Tk (f g : Space → ℝ) := form₁ (fun _ => 0) f g
lemma Tk_gs {a u} (ha : 0 < a) (A) (hu : Trial u) : Tk (gs a A) u = ∫ x, Lg 1 0 a A x * u x := by
  have := Lg_tr (α := 1) (β := 0) (A := A) ha
  --> this : Trial (Lg 1 0 a A)
  exact green₁ [] (by fun_prop) (gs_tr ha) hu (by fun_prop) (fun _ _ => gs_sm.contDiffAt) fun x _ => by rw [lap_gs]; /-> x : Space;  x✝ : x ∉ []  ⊢ -(-2 * Lg 1 0 a A x) / 2 + 0 * gs a A x = Lg 1 0 a A x -/ ring
lemma Tk_self {u} (hu : Trial u) : Tk u u = (∫ x, gradSq u x) / 2 := by rw [Tk, form₁_self (by fun_prop) hu]; simp
lemma form_Tk {v f g} (hv : Weight v) (hf : Trial f) (hg : Trial g) : form₁ v f g = Tk f g + ∫ x, v x * (f x * g x) := by
  rw [Tk, form₁_eq hv hf hg, form₁_eq (by fun_prop) hf hg]; simp
lemma sc {n : ℕ} {f g : ℕ → ℝ} (h : ∀ i < n, f i = g i) : ∑ i ∈ range n, f i = ∑ i ∈ range n, g i := sum_congr rfl fun i hi => h i (mem_range.1 hi)
lemma sl {n : ℕ} {f g : ℕ → ℝ} (h : ∀ i < n, f i ≤ g i) : ∑ i ∈ range n, f i ≤ ∑ i ∈ range n, g i := sum_le_sum fun i hi => h i (mem_range.1 hi)
lemma tri (n : ℕ) (f : ℕ → ℕ → ℝ) (h : ∀ i j, f i j = f j i) :
    ∑ i ∈ range n, ∑ j ∈ range n, f i j = ∑ i ∈ range n, ∑ j ∈ range (i+1), two i j * f i j := by
  induction n with
  | zero => simp
  | succ n ih =>
    rw [sum_range_succ (fun i => ∑ j ∈ range (i+1), _), ← ih]
    simp only [sum_range_succ, sum_add_distrib]
    rw [sc (f := fun j => two n j * f n j) (g := fun j => 2 * f n j) fun j hj => by simp [two, hj.ne']]
    simp [two, ← mul_sum, h _ n]; ring
lemma ind {N s n : ℕ} (h : s + n ≤ N) (F g : ℕ → ℝ) :
    ∑ r ∈ range N, (if s ≤ r ∧ r < s + n then F (r - s) else 0) * g r = ∑ i ∈ range n, F i * g (s+i) := by
  simp only [ite_mul, zero_mul, ← sum_filter]
  rw [show (range N).filter (fun r => s ≤ r ∧ r < s+n) = Ico s (s+n) by ext; simp; omega, sum_Ico_eq_sum_range]; simp
lemma ilin {X} [MeasureSpace X] {ι} (s : Finset ι) (c : ι → ℝ) (f : ι → X → ℝ) (u : X → ℝ) (h : ∀ i, Integrable fun x => f i x * u x) :
    ∫ x, (∑ i ∈ s, c i * f i x) * u x = ∑ i ∈ s, c i * ∫ x, f i x * u x := by
  simp only [sum_mul, mul_assoc]; rw [integral_finsetSum _ fun i _ => (h i).const_mul _]; /-> ⊢ ∑ i ∈ s, ∫ (a : X), c i * (f i a * u a) = ∑ i ∈ s, c i * ∫ (x : X), f i x * u x -/ simp only [integral_const_mul]
def Rn (t : ℝ) (a : ℕ) : Space := pt (nuc t a)
def St (ψ : Config 14 → ℝ) : Prop := Test ψ ∧ Pauli 7 ψ ∧ ∫ x, ψ x ^ 2 = 1
def Kin (ψ : Config 14 → ℝ) : ℝ := ∑ i, (∫ x, gradSqOf i ψ x) / 2
def Vne (t : ℝ) (ψ : Config 14 → ℝ) : ℝ := ∑ i, ∑ a ∈ range 5, Zn a * ∫ x, 1/‖x i - Rn t a‖ * ψ x^2
def Vee (ψ : Config 14 → ℝ) : ℝ := ∑ i, ∑ j ∈ Iio i, ∫ x, 1/‖x i - x j‖ * ψ x^2
lemma Zn_pos (a) : 0 < Zn a := by unfold Zn; /-> ⊢ 0 < ↑(if a < 3 then 3 else if a = 3 then 4 else 1) -/ split_ifs <;> norm_num
end B
end
end

-- Module T
section
noncomputable section
namespace B
open QM Finset Real Numerics
lemma posi_pos (x) : 0 < posi x := lt_max_of_lt_right (by norm_num)
lemma ce_pos (c) : 0 < ce c := posi_pos _
lemma te_pos (y i) : 0 < te y i := posi_pos _
def tg (y : ℕ) (R : Space) (i : ℕ) (x : Space) : ℝ := gs (te y i) (pt (tX y i) + R) x
@[fun_prop] lemma tg_tr (y R i) : Trial (tg y R i) := gs_tr (te_pos _ _)
def tf (y : ℕ) (R : Space) (k : ℕ) (x : Space) : ℝ := ∑ i ∈ range (tn y), tC y k i * tg y R i x
@[fun_prop] lemma tf_tr (y R k) : Trial (tf y R k) := by unfold tf; /-> ⊢ Trial fun x => ∑ i ∈ range (tn y), tC y k i * tg y R i x -/ fun_prop
lemma nest (n m) (a b : ℕ → ℝ) (S : ℕ → ℕ → ℝ) : ∑ i ∈ range n, ∑ j ∈ range m, a i * S i j * b j = ∑ i ∈ range n, a i * ∑ j ∈ range m, b j * S i j := by
  simp only [mul_sum]; /-> ⊢ ∑ i ∈ range n, ∑ j ∈ range m, a i * S i j * b j = ∑ x ∈ range n, ∑ i ∈ range m, a x * (b i * S x i) -/ exact sc fun _ _ => sc fun _ _ => by ring
lemma tf_ov (y R k l) : ∫ x, tf y R k x * tf y R l x = ∑ i ∈ range (tn y), tC y k i * ∑ j ∈ range (tn y), tC y l j * ovl (te y i) (te y j) (td y i j) := by
  unfold tf; rw [integral_sum_mul_sum _ _ _ _ (by intros; fun_prop), nest]
  --> ⊢ ∑ i ∈ range (tn y), tC y k i * ∑ j ∈ range (tn y), tC y l j * ∫ (x : Space), tg y R i x * tg y R j x = …
  simp only [tg, gs_ov (add_pos (te_pos _ _) (te_pos _ _)), add_sub_add_right_eq_sub, pt_d, td]
end B
end
end

-- Module Rint
def Rint.Facts : Prop :=
  (∀ «i» : ℕ, «i» < Numerics.«nP» → (∀ «j» : ℕ, «j» < Numerics.«nP» → (((Numerics.«pI» (Numerics.«pid» «i» «j»)) = (max «i» «j»)) ∧ ((Numerics.«pJ» (Numerics.«pid» «i» «j»)) = (min «i» «j»))))) ∧
  (∀ «y» : ℕ, «y» < Numerics.«nL» → (((Numerics.«tn» «y») ≤ Numerics.«nP») ∧ (∀ «i» : ℕ, «i» < (Numerics.«tn» «y») → (((Numerics.«tK» «y» «i») < Numerics.«nP») ∧ ((∀ «j» : ℕ, «j» < (9 : ℕ) → (∀ «k» : ℕ, «k» < (5 : ℕ) → (((0 : ℝ) < (((2 : ℝ) * (Numerics.«te» «y» «i»)) + ((2 : ℝ) * (Numerics.«ra» «j»)))) ∧ ((0 : ℝ) < (((2 : ℝ) * (Numerics.«te» «y» «i»)) + ((2 : ℝ) * (Numerics.«thb» «y» «k»))))))) ∧ (∀ «j» : ℕ, «j» < (Numerics.«tn» «y») → ((Numerics.«pid» «i» «j») < (Numerics.«npr» «y»)))))))) ∧
  True
section
noncomputable section
namespace B
open QM Finset Real Numerics
def HI (f : Space → Space → ℝ) (v : ℝ) : Prop := Integrable (fun z : Space × Space => f z.1 z.2) (volume.prod volume) ∧ ∫ z : Space × Space, f z.1 z.2 ∂(volume.prod volume) = v
lemma HI.cg {f g v w} (h : HI f v) (a : ∀ x y, g x y = f x y) (b : w = v) : HI g w := by rwa [funext₂ a, b]
lemma HI.mul {f v} (h : HI f v) (c : ℝ) : HI (fun x y => c * f x y) (c * v) := ⟨h.1.const_mul c, by rw [integral_const_mul, h.2]⟩
lemma HI.sum {n} {f : ℕ → _} {v : ℕ → ℝ} (h : ∀ i < n, HI (f i) (v i)) : HI (fun x y => ∑ i ∈ range n, f i x y) (∑ i ∈ range n, v i) :=
  ⟨integrable_finsetSum _ fun i hi => (h i (mem_range.1 hi)).1, (integral_finsetSum _ fun i hi => (h i (mem_range.1 hi)).1).trans (sc fun i hi => (h i hi).2)⟩
lemma HI.swap {f v} (h : HI f v) : HI (fun x y => f y x) v := ⟨h.1.swap, (integral_prod_swap (fun z : Space × Space => f z.1 z.2)).trans h.2⟩
lemma HI.cfg {f v} (h : HI f v) : Integrable (fun z : Config 2 => f (z 0) (z 1)) ∧ ∫ z : Config 2, f (z 0) (z 1) = v :=
  ⟨(volume_preserving_finTwoArrow Space).integrable_comp_of_integrable h.1, ((volume_preserving_finTwoArrow Space).integral_comp' (fun z => f z.1 z.2)).trans h.2⟩
lemma HI_gs {a b} (ha : 0 < a) (hb : 0 < b) (M) {N : Space → Space} (hN : Continuous N) : HI (fun x y => gs a M x * gs b (N x) y) (pf a * pf b) := by
  have I : Integrable (fun z : Space × Space => gs a M z.1 * gs b (N z.1) z.2) (volume.prod volume) := by
    refine (integrable_prod_iff (Continuous.aestronglyMeasurable (by unfold gs; fun_prop))).2 ⟨.of_forall fun x => (gs_tr (A := N x) hb).integrable.const_mul (gs a M x), ?_⟩
    --> ⊢ Integrable (fun x => ∫ (y : Space), ‖gs a M (x, y).1 * gs b (N (x, y).1) (x, y).2‖) volume
    simp only [norm_mul, norm_of_nonneg (gs_pos _ _ _).le, integral_const_mul, gs_int hb]
    --> ⊢ Integrable (fun x => gs a M x * pf b) volume
    exact (gs_tr ha).integrable.mul_const _
  exact ⟨I, by rw [integral_prod _ I]; /-> ⊢ ∫ (x : Space) (y : Space), gs a M (x, y).1 * gs b (N (x, y).1) (x, y).2 = pf a * pf b -/ simp only [integral_const_mul, gs_int hb, integral_mul_const, gs_int ha]⟩
lemma HI_two {p q a b} (h1 : 0 < p+2*a) (h2 : 0 < p+2*b) (h3 : 0 < q+2*a) (h4 : 0 < q+2*b) (P Q R : Space) :
    HI (fun x y => exp (-a * ‖x-y‖^2) * exp (-b * ‖x+y-(R+R)‖^2) * (gs p P (x-R) * gs q Q (y-R)))
    (exp (-(1/rdet p q a b) * (a * (p*q*‖P-Q‖^2) + b * (p*q*‖P+Q‖^2 + a * (4*(p*‖P‖^2+q*‖Q‖^2))))) * (pf (rdet p q a b / (q+a+b)) * pf (q+a+b))) := by
  have s : 0 < q+a+b := by linarith
  have D : 0 < rdet p q a b := by unfold rdet; /-> ⊢ 0 < (p + a + b) * (q + a + b) - (a - b) * (a - b) -/ linarith [mul_pos h1 h4, mul_pos h2 h3]
  refine ((HI_gs (div_pos D s) s ((1/rdet p q a b) • ((p*(q+a+b)) • P + (q*(a-b)) • Q) + R) (N := fun x => (1/(q+a+b)) • (q • Q + (a-b) • (x-R)) + R) (by fun_prop)).mul _).cg (fun x y => ?_) rfl
  --> x y : Space
  --> ⊢ … = … * (gs (rdet p q a b / (q + a + b)) ((1 / rdet p q a b) • ((p * (q + a + b)) • P + (q * (a - b)) • Q) + R) x * gs (q + a + b) ((1 / (q + a + b)) • (q • Q + (a - b) • (x - R)) + R) y)
  rw [gs_sh, gs_sh, show x+y-(R+R) = (x-R)+(y-R) by abel, show x-y = (x-R)-(y-R) by abel]
  --> ⊢ rexp (-a * ‖x - R - (y - R)‖ ^ 2) * rexp (-b * ‖x - R + (y - R)‖ ^ 2) * (gs p P (x - R) * gs q Q (y - R)) = … * (gs (rdet p q a b / (q + a + b)) ((1 / rdet p q a b) • …) (x - R) * gs (q + a + b) ((1 / (q + a + b)) • (q • Q + (a - b) • (x - R))) (y - R))
  generalize x-R = x; generalize y-R = y
  --> ⊢ rexp (-a * ‖x - y‖ ^ 2) * rexp (-b * ‖x + y‖ ^ 2) * (gs p P x * gs q Q y) = … * (gs (rdet p q a b / (q + a + b)) … x * gs (q + a + b) ((1 / (q + a + b)) • (q • Q + (a - b) • x)) y)
  simp only [gs, ← exp_add, EuclideanSpace.real_norm_sq_eq, mul_sum, ← sum_add_distrib]; congr 1
  refine sum_congr rfl fun k _ => ?_
  --> k : Fin 3;  x✝ : k ∈ univ
  --> ⊢ -a * (x - y).ofLp k ^ 2 + -b * (x + y).ofLp k ^ 2 + (-p * (x - P).ofLp k ^ 2 + -q * (y - Q).ofLp k ^ 2) = -(1 / rdet p q a b) * (a * (p * q * (P - Q).ofLp k ^ 2) + b * (p * q * (P + Q).ofLp k ^ 2 + a * (4 * (p * P.ofLp k ^ 2 + q * Q.ofLp k ^ 2)))) + (-(rdet p q a b / (q + a + b)) * (x - (1 / rdet p q a b) • …).ofLp k ^ 2 + -(q + a + b) * (y - (1 / (q + a + b)) • (q • Q + (a - b) • x)).ofLp k ^ 2)
  simp only [PiLp.sub_apply, PiLp.add_apply, PiLp.smul_apply, smul_eq_mul]
  field_simp; unfold rdet; ring
def Rf (r : ℝ) : ℝ := ∑ j ∈ range 9, rd j * exp (-ra j * r^2)
def RT (y : ℕ) (R x z : Space) : ℝ := Rf ‖x-z‖ * thf y (‖x+z-(R+R)‖^2/4)
lemma RT_s (y R x z) : RT y R x z = RT y R z x := by rw [RT, RT, norm_sub_rev, add_comm x]
lemma thf_eq (y s) : thf y (s/4) = ∑ k ∈ range 5, thc y k * exp (-thb y k * s) := by
  have : ∀ k, exp (-thb y k * s) = exp (posi (thp y 2) * (s/4)) ^ k := fun k => by rw [← exp_nat_mul, thb]; congr 1; /-> k : ℕ  ⊢ - -(↑k * posi (thp y 2) / 4) * s = ↑k * (posi (thp y 2) * (s / 4)) -/ ring
  simp only [this]; simp [sum_range_succ, thc, thf]; /-> ⊢ posi (thp y 0) + posi (thp y 1) * (rexp (posi (thp y 2) * (s / 4)) - 1) ^ 4 = posi (thp y 0) + posi (thp y 1) + -(posi (thp y 1) * 4 * rexp (posi (thp y 2) * (s / 4))) + posi (thp y 1) * 6 * rexp (posi (thp y 2) * (s / 4)) ^ 2 + -(posi (thp y 1) * 4 * rexp (posi (thp y 2) * (s / 4)) ^ 3) + posi (thp y 1) * rexp (posi (thp y 2) * (s / 4)) ^ 4 -/ ring
lemma mm (F : ℕ → ℕ → ℝ) (h : ∀ i j, F i j = F j i) (i j) : F (max i j) (min i j) = F i j := by
  rcases le_total i j with k | k <;> simp [k, h j i]
lemma rT4_ok (F : Rint.Facts) {y} (hy : y < nL) (R p q r s) :
    HI (fun x z => RT y R x z * (tf y R p x * tf y R q x * (tf y R r z * tf y R s z))) (rT4 y p q r s) := by
  obtain ⟨F1, F2, -⟩ := F
  --> F1 : ∀ i < nP, ∀ j < nP, pI (pid i j) = max i j ∧ pJ (pid i j) = min i j
  --> F2 : ∀ y < nL, tn y ≤ nP ∧ ∀ i < tn y, tK y i < nP ∧ (∀ j < 9, ∀ k < 5, 0 < 2 * te y i + 2 * ra j ∧ 0 < 2 * te y i + 2 * thb y k) ∧ ∀ j < tn y, pid i j < npr y
  obtain ⟨hn, F2⟩ := F2 y hy
  --> hn : tn y ≤ nP
  --> F2 : ∀ i < tn y, tK y i < nP ∧ (∀ j < 9, ∀ k < 5, 0 < 2 * te y i + 2 * ra j ∧ 0 < 2 * te y i + 2 * thb y k) ∧ ∀ j < tn y, pid i j < npr y
  have A : ∀ i < tn y, ∀ j < tn y, cpe y (pok y (pI (pid i j)) (pJ (pid i j))) = te y i + te y j ∧
      ∀ x, tg y R i x * tg y R j x = pK y (pid i j) * gs (te y i + te y j) (pt (pP y (pid i j))) (x-R) := by
    intro i hi j hj
    --> i : ℕ;  hi : i < tn y;  j : ℕ;  hj : j < tn y
    obtain ⟨a, b⟩ := F1 i (by omega) j (by omega)
    --> a : pI (pid i j) = max i j;  b : pJ (pid i j) = min i j
    rw [← mm (fun i j => te y i + te y j) fun _ _ => add_comm _ _]
    --> ⊢ … = te y (max i j) + te y (min i j) ∧ ∀ (x : Space), tg y R i x * tg y R j x = pK y (pid i j) * gs (te y (max i j) + te y (min i j)) (pt (pP y (pid i j))) (x - R)
    constructor
    --> ⊢ cpe y (pok y (pI (pid i j)) (pJ (pid i j))) = te y (max i j) + te y (min i j)
    · obtain ⟨c, d⟩ := F1 _ (F2 (max i j) (by omega)).1 _ (F2 (min i j) (by omega)).1
      --> c : pI (pid (tK y (max i j)) (tK y (min i j))) = max (tK y (max i j)) (tK y (min i j))
      --> d : pJ (pid (tK y (max i j)) (tK y (min i j))) = min (tK y (max i j)) (tK y (min i j))
      rw [a, b, pok, cpe, c, d]; /-> ⊢ ce (tcl y (max (tK y (max i j)) (tK y (min i j)))) + ce (tcl y (min (tK y (max i j)) (tK y (min i j)))) = te y (max i j) + te y (min i j) -/ exact mm (fun i j => ce (tcl y i) + ce (tcl y j)) (fun _ _ => add_comm _ _) _ _
    --> ⊢ ∀ (x : Space), tg y R i x * tg y R j x = pK y (pid i j) * gs (te y (max i j) + te y (min i j)) (pt (pP y (pid i j))) (x - R)
    intro x; rw [← mm (fun i j => tg y R i x * tg y R j x) fun _ _ => mul_comm _ _, ← a, ← b]
    --> x : Space
    --> ⊢ tg y R (pI (pid i j)) x * tg y R (pJ (pid i j)) x = pK y (pid i j) * gs (te y (pI (pid i j)) + te y (pJ (pid i j))) (pt (pP y (pid i j))) (x - R)
    simp only [tg, gs_sh, gs_mul (add_pos (te_pos _ _) (te_pos _ _)), pc_pt, pt_d]; rfl
  have B : ∀ i < tn y, ∀ j < tn y, ∀ k < tn y, ∀ l < tn y, HI (fun x z => RT y R x z * (tg y R i x * tg y R j x * (tg y R k z * tg y R l z))) (rI y (pid i j) (pid k l)) := by
    intro i hi j hj k hk l hl
    --> i : ℕ;  hi : i < tn y;  j : ℕ;  hj : j < tn y;  k : ℕ;  hk : k < tn y;  l : ℕ;  hl : l < tn y
    have P := fun a ha b hb => And.intro (fun i hi => ((F2 i hi).2.1 a ha b hb).1) (fun i hi => ((F2 i hi).2.1 a ha b hb).2)
    --> P : ∀ a < 9, ∀ b < 5, (∀ i < tn y, 0 < 2 * te y i + 2 * ra a) ∧ ∀ i < tn y, 0 < 2 * te y i + 2 * thb y b
    refine ((HI.sum (n := 9) fun a ha => HI.sum (n := 5) fun b hb => (HI_two (p := te y i + te y j) (q := te y k + te y l) (a := ra a) (b := thb y b)
      (by linarith [(P a ha b hb).1 i hi, (P a ha b hb).1 j hj]) (by linarith [(P a ha b hb).2 i hi, (P a ha b hb).2 j hj])
      (by linarith [(P a ha b hb).1 k hk, (P a ha b hb).1 l hl]) (by linarith [(P a ha b hb).2 k hk, (P a ha b hb).2 l hl])
      (pt (pP y (pid i j))) (pt (pP y (pid k l))) R).mul (rd a * thc y b)).mul (pK y (pid i j) * pK y (pid k l))).cg (fun x z => ?_) ?_
    --> x z : Space
    --> ⊢ … = pK y (pid i j) * pK y (pid k l) * ∑ i_1 ∈ range 9, ∑ i_2 ∈ range 5, rd i_1 * thc y i_2 * (rexp (-ra i_1 * ‖x - z‖ ^ 2) * rexp (-thb y i_2 * ‖x + z - (R + R)‖ ^ 2) * (gs (te y i + te y j) (pt (pP y (pid i j))) (x - R) * gs (te y k + te y l) (pt (pP y (pid k l))) (z - R)))
    · rw [(A i hi j hj).2, (A k hk l hl).2, RT, Rf, thf_eq, sum_mul_sum]
      simp only [sum_mul, mul_sum]; exact sc fun _ _ => sc fun _ _ => by ring
    simp only [rI, rW, rD, (A i hi j hj).1, (A k hk l hl).1, pt_d, pt_add, pt_n]
    congr 1; exact sc fun _ _ => sc fun _ _ => by ac_rfl
  have U := fun i hi => (F2 i hi).2.2
  --> U : ∀ i < tn y, ∀ j < tn y, pid i j < npr y
  have C : ∀ i < tn y, ∀ j < tn y, ∀ k < tn y, ∀ l < tn y, HI (fun x z => RT y R x z * (tg y R i x * tg y R j x * (tg y R k z * tg y R l z))) (rT0 y (max (pid i j) (pid k l)) (min (pid i j) (pid k l))) := by
    intro i hi j hj k hk l hl
    --> i : ℕ;  hi : i < tn y;  j : ℕ;  hj : j < tn y;  k : ℕ;  hk : k < tn y;  l : ℕ;  hl : l < tn y
    rcases le_total (pid i j) (pid k l) with h | h
    --> h : pid i j ≤ pid k l
    · exact (B k hk l hl i hi j hj).swap.cg (fun x z => by rw [RT_s]; ring) (by simp [rT0, h, U k hk l hl])
    --> h : pid k l ≤ pid i j
    · exact (B i hi j hj k hk l hl).cg (fun x z => rfl) (by simp [rT0, h, U i hi j hj])
  refine (HI.sum fun i hi => (HI.sum fun j hj => (HI.sum fun k hk => (HI.sum fun l hl => (C i hi j hj k hk l hl).mul (tC y s l)).mul (tC y r k)).mul (tC y q j)).mul (tC y p i)).cg (fun x z => ?_) ?_
  --> x z : Space
  --> ⊢ … = ∑ i ∈ range (tn y), tC y p i * ∑ i_1 ∈ range (tn y), tC y q i_1 * ∑ i_2 ∈ range (tn y), tC y r i_2 * ∑ i_3 ∈ range (tn y), tC y s i_3 * (RT y R x z * (tg y R i x * tg y R i_1 x * (tg y R i_2 z * tg y R i_3 z)))
  · unfold tf; rw [sum_mul_sum, sum_mul_sum]; simp only [sum_mul]; simp only [mul_sum]
    exact sc fun _ _ => sc fun _ _ => sc fun _ _ => sc fun _ _ => by ring
  --> ⊢ rT4 y p q r s = ∑ i ∈ range (tn y), tC y p i * ∑ i_1 ∈ range (tn y), tC y q i_1 * ∑ i_2 ∈ range (tn y), tC y r i_2 * ∑ i_3 ∈ range (tn y), tC y s i_3 * rT0 y (max (pid i i_1) (pid i_2 i_3)) (min (pid i i_1) (pid i_2 i_3))
  refine sc fun i hi => congrArg _ (sc fun j hj => ?_)
  --> i : ℕ;  hi : i < tn y;  j : ℕ;  hj : j < tn y
  --> ⊢ tC y q j * rT2 y (pid i j) r s = tC y q j * ∑ i_1 ∈ range (tn y), tC y r i_1 * ∑ i_2 ∈ range (tn y), tC y s i_2 * rT0 y (max (pid i j) (pid i_1 i_2)) (min (pid i j) (pid i_1 i_2))
  simp only [rT2, rT1, if_pos (U i hi j hj)]
end B
end
end

-- Module Pt
def Pt.Facts : Prop :=
  (((Numerics.«ra» (0 : ℕ)) ≤ (0 : ℝ)) ∧ (∀ «j» : ℕ, «j» < (8 : ℕ) → ((Numerics.«ra» (0 : ℕ)) ≤ (Numerics.«ra» («j» + (1 : ℕ)))))) ∧
  (∀ «i» : ℕ, «i» < (800000 : ℕ) → ((0 : ℝ) ≤ (Numerics.«rchk» (Numerics.«mesh1» «i») (Numerics.«mesh1» («i» + (1 : ℕ)))))) ∧
  True
section
noncomputable section
namespace B
open QM Finset Real Numerics
def Cell (r R x : ℝ) : Prop := 0 ≤ r ∧ r ≤ x ∧ (r < R → x ≤ R)
lemma cover (g : ℕ → ℝ) (m) (h0 : g 0 = 0) (h1 : g (m+1) = 0) (h : ∀ i, 0 ≤ g i) {x} (hx : 0 ≤ x) : ∃ i < m+1, Cell (g i) (g (i+1)) x := by
  by_contra! H
  --> H : ∀ i < m + 1, ¬Cell (g i) (g (i + 1)) x  ⊢ False
  have : ∀ i < m+1, g i ≤ x := fun i => by
    --> i : ℕ  ⊢ i < m + 1 → g i ≤ x
    induction i with
    --> ⊢ 0 < m + 1 → g 0 ≤ x
    | zero => intro; /-> a✝ : 0 < m + 1 -/ rwa [h0]
    --> ih : i < m + 1 → g i ≤ x  ⊢ i + 1 < m + 1 → g (i + 1) ≤ x
    | succ i ih => intro k; by_contra! c; /-> k : i + 1 < m + 1;  c : x < g (i + 1)  ⊢ False -/ exact H i (by omega) ⟨h i, ih (by omega), fun _ => c.le⟩
  exact H m (by omega) ⟨h m, this m (by omega), fun k => by linarith [h m]⟩
lemma ex_le {a r x : ℝ} (ha : 0 ≤ a) (h : 0 ≤ r) (k : r ≤ x) : exp (-a * x^2) ≤ exp (-a * r^2) := by simp only [neg_mul]; gcongr
lemma glow_le {r R x a} (h : Cell r R x) (c) (ha : 0 ≤ a) : glow c a r R ≤ c * exp (-a * x^2) := by
  simp only [glow, ← pow_two]; split_ifs with k l
  --> k : c < 0  ⊢ c * rexp (-a * r ^ 2) ≤ c * rexp (-a * x ^ 2)
  · exact mul_le_mul_of_nonpos_left (ex_le ha h.1 h.2.1) k.le
  --> k : ¬c < 0;  l : 0 < c ∧ r < R  ⊢ c * rexp (-a * R ^ 2) ≤ c * rexp (-a * x ^ 2)
  · exact mul_le_mul_of_nonneg_left (ex_le ha (h.1.trans h.2.1) (h.2.2 l.2)) l.1.le
  --> k : ¬c < 0;  l : ¬(0 < c ∧ r < R)  ⊢ 0 ≤ c * rexp (-a * x ^ 2)
  exact mul_nonneg (not_lt.1 k) (exp_pos _).le
lemma ks_pos (m) : 0 < ks m := posi_pos _
lemma RK (F : Pt.Facts) {x} (hx : 0 ≤ x) : 0.001 ≤ Rf x ∧ (0 < x → Kf x + 1 / Rf x ≤ 1/x + 0.00001) := by
  obtain ⟨i, hi, C⟩ := cover mesh1 799999 (by simp [mesh1]) (by simp [mesh1]) (fun i => by unfold mesh1; split_ifs <;> positivity) hx
  --> i : ℕ;  hi : i < 799999 + 1;  C : Cell (mesh1 i) (mesh1 (i + 1)) x
  have H := F.2.1 i hi
  --> H : 0 ≤ rchk (mesh1 i) (mesh1 (i + 1))
  generalize mesh1 i = r at *; generalize mesh1 (i+1) = R at *
  --> r R : ℝ;  C : Cell r R x;  H : 0 ≤ rchk r R
  obtain ⟨a, b⟩ := le_min_iff.1 H
  --> a : 0 ≤ min (rlow r R) 10000000 - 1e-3
  --> b : 0 ≤ (if r < R then 1 / R else 0) - Kf r + 1e-5 - 1 / min (rlow r R) 10000000
  have w := min_le_left (rlow r R) 10000000
  --> w : min (rlow r R) 10000000 ≤ rlow r R
  have p : 0 < rlow r R := by linarith
  have r0 := C.1
  --> r0 : 0 ≤ r
  have r1 := C.2.1
  --> r1 : r ≤ x
  have l : rlow r R ≤ Rf x := by
    refine (mul_le_mul (b := exp (-ra 0 * x^2)) (by have := neg_nonneg.2 F.1.1; gcongr) (add_le_add le_rfl (sl fun j hj => glow_le C _ (sub_nonneg.2 (F.1.2 j hj)))) (pos_of_mul_pos_right p (exp_pos _).le).le (exp_pos _).le).trans_eq ?_
    --> ⊢ rexp (-ra 0 * x ^ 2) * (rd 0 + ∑ i ∈ range 8, rd (i + 1) * rexp (-(ra (i + 1) - ra 0) * x ^ 2)) = Rf x
    rw [Rf, sum_range_succ' _ 8, mul_add, add_comm, mul_sum, mul_comm _ (rd 0)]; congr 1
    --> ⊢ ∑ i ∈ range 8, rexp (-ra 0 * x ^ 2) * (rd (i + 1) * rexp (-(ra (i + 1) - ra 0) * x ^ 2)) = ∑ k ∈ range 8, rd (k + 1) * rexp (-ra (k + 1) * x ^ 2)
    refine sc fun j _ => ?_; rw [mul_left_comm, ← exp_add]; congr 2; /-> j : ℕ;  x✝ : j < 8  ⊢ -ra 0 * x ^ 2 + -(ra (j + 1) - ra 0) * x ^ 2 = -ra (j + 1) * x ^ 2 -/ ring
  refine ⟨by linarith, fun x0 => ?_⟩
  --> x0 : 0 < x  ⊢ Kf x + 1 / Rf x ≤ 1 / x + 1e-5
  have k : Kf x ≤ Kf r := sl fun m _ => by have := ks_pos m; have := posi_pos (kwD m); unfold cld; /-> m : ℕ;  x✝ : m < 6;  this✝ : 0 < ks m;  this : 0 < posi (kwD m)  ⊢ posi (kwD m) * (rexp (-x ^ 2 / (ks m + ks m)) / √(ks m + ks m) ^ 3) ≤ posi (kwD m) * (rexp (-r ^ 2 / (ks m + ks m)) / √(ks m + ks m) ^ 3) -/ gcongr
  have : (if r < R then 1/R else 0) ≤ 1/x := by
    split_ifs with h; exact one_div_le_one_div_of_le x0 (C.2.2 h); /-> h : ¬r < R  ⊢ 0 ≤ 1 / x -/ positivity
  linarith [one_div_le_one_div_of_le (by linarith) (w.trans l)]
end B
end
end

-- Module Base
def Base.Facts : Prop :=
  (∀ «y» : ℕ, «y» < (4 : ℕ) → (∀ «i» : ℕ, «i» < (Numerics.«tn» («y» + (Numerics.«dim» (1 : ℕ)))) → ((0.000000001 : ℝ) ≤ ((Numerics.«te» («y» + (Numerics.«dim» (1 : ℕ))) «i») + (-(Numerics.«bB» «y»)))))) ∧
  (∀ «y» : ℕ, «y» < (4 : ℕ) → (Numerics.psd (Numerics.«tm» («y» + (Numerics.«dim» (1 : ℕ)))) fun «k» «l» : ℕ => ((Numerics.«dl» «k» «l») - (Numerics.«hG» «y» «k» «l»)))) ∧
  True
section
noncomputable section
namespace B
open QM Finset Real Numerics
lemma near {m} {φ : ℕ → Space → ℝ} (hφ : ∀ k, Trial (φ k)) (G : psd m fun k l => dl k l - ∫ x, φ k x * φ l x) {f u : Space → ℝ} (hf : Trial f) (hu : Trial u) (N : ∫ x, f x * f x = 1) :
    (∫ x, f x * u x)^2 ≤ 1.2 * (1 - ∑ k ∈ range m, (∫ x, f x * φ k x)^2) * (∫ x, u x^2) + 6 * ∑ k ∈ range m, (∫ x, φ k x * u x)^2 := by
  let o := fun k => ∫ x, f x * φ k x
  let p := fun x => ∑ k ∈ range m, o k * φ k x
  have hp : Trial p := by unfold p; /-> ⊢ Trial fun x => ∑ k ∈ range m, o k * φ k x -/ fun_prop
  have a : ∫ x, p x * p x ≤ ∑ k ∈ range m, o k^2 := by
    rw [integral_sum_mul_sum _ _ _ _ (by intros; /-> a✝¹ : i✝ ∈ range m;  a✝ : j✝ ∈ range m  ⊢ Integrable (fun x => φ i✝ x * φ j✝ x) volume -/ fun_prop)]
    --> ⊢ ∑ i ∈ range m, ∑ j ∈ range m, (o i * ∫ (x : Space), φ i x * φ j x) * o j ≤ ∑ k ∈ range m, o k ^ 2
    refine le_trans (quad_le G o) (le_of_eq ?_); /-> ⊢ quad m dl o = ∑ k ∈ range m, o k ^ 2 -/ exact (quad_diagonal (fun _ => 1) o).trans (by simp)
  have b : ∫ x, p x * f x = ∑ k ∈ range m, o k^2 := by
    rw [ilin _ _ _ _ (by intros; fun_prop)]; /-> ⊢ ∑ i ∈ range m, o i * ∫ (x : Space), φ i x * f x = ∑ k ∈ range m, o k ^ 2 -/ simp only [o, pow_two, mul_comm]
  have c : ∫ x, p x * u x = _ := ilin _ _ _ _ (by intros; /-> ⊢ Integrable (fun x => φ i✝ x * u x) volume -/ fun_prop)
  --> c : ∫ (x : Space), p x * u x = ∑ i ∈ range m, o i * ∫ (x : Space), φ i x * u x
  clear_value p
  have d : ∫ x, (f x - p x)^2 ≤ 1 - ∑ k ∈ range m, o k^2 := by
    simp (disch := fun_prop) only [show ∀ x, (f x - p x)^2 = f x * f x - 2 * (p x * f x) + p x * p x from fun _ => by ring, integral_add, integral_sub, integral_const_mul]; /-> ⊢ ((∫ (a : Space), f a * f a) - 2 * ∫ (a : Space), p a * f a) + ∫ (a : Space), p a * p a ≤ 1 - ∑ k ∈ range m, o k ^ 2 -/ linarith
  have d0 : 0 ≤ ∫ x, (f x - p x)^2 := by positivity
  have e := (cauchy_schwarz (μ := volume) (f := fun x => f x - p x) (g := u) (Decays₂.memLp (by fun_prop)) (Decays₂.memLp (by fun_prop))).trans (mul_le_mul_of_nonneg_right d (by positivity))
  --> e : (∫ (x : Space), (f x - p x) * u x) ^ 2 ≤ (1 - ∑ k ∈ range m, o k ^ 2) * ∫ (x : Space), u x ^ 2
  simp (disch := fun_prop) only [sub_mul, integral_sub] at e
  --> e : ((∫ (a : Space), f a * u a) - ∫ (a : Space), p a * u a) ^ 2 ≤ (1 * ∫ (x : Space), u x ^ 2) - (∑ k ∈ range m, o k ^ 2) * ∫ (x : Space), u x ^ 2
  have g := (sum_mul_sq_le_sq_mul_sq (range m) o fun k => ∫ x, φ k x * u x).trans (mul_le_of_le_one_left (by positivity) (by linarith))
  --> g : (∑ i ∈ range m, o i * ∫ (x : Space), φ i x * u x) ^ 2 ≤ ∑ i ∈ range m, (∫ (x : Space), φ i x * u x) ^ 2
  rw [← c] at g; simp only [o] at e
  --> g : (∫ (x : Space), p x * u x) ^ 2 ≤ ∑ i ∈ range m, (∫ (x : Space), φ i x * u x) ^ 2
  --> e : … ≤ (1 * ∫ (x : Space), u x ^ 2) - (∑ x ∈ range m, (∫ (x_1 : Space), f x_1 * φ x x_1) ^ 2) * ∫ (x : Space), u x ^ 2
  linarith [sq_nonneg ((∫ x, f x * u x) - 6 * ∫ x, p x * u x)]
def hg (y : ℕ) (R : Space) (i : ℕ) (x : Space) : ℝ := gs (he y i) (pt (hX y i) + R) x
@[fun_prop] lemma hg_tr (y R i) : Trial (hg y R i) := gs_tr (posi_pos _)
def hf (y : ℕ) (R : Space) (k : ℕ) (x : Space) : ℝ := ∑ i ∈ range (tn (y + dim 1)), hC y k i * hg y R i x
@[fun_prop] lemma hf_tr (y R k) : Trial (hf y R k) := by unfold hf; /-> ⊢ Trial fun x => ∑ i ∈ range (tn (y + dim 1)), hC y k i * hg y R i x -/ fun_prop
lemma hyd (F : Base.Facts) {y} (hy : y < 4) (R) {u} (hu : Test u) :
    0 ≤ form₁ (fun x => -bZ y / ‖x-R‖) u u + (bK y - 3 * bB y) * (∫ x, u x^2) + 6 * bL y * ∑ k ∈ range (tm (y + dim 1)), (∫ x, hf y R k x * u x)^2 := by
  have Z : 0 < bZ y := posi_pos _
  have p : ∀ i, 0 < he y i := fun _ => posi_pos _
  have G : ∀ k l, ∫ x, hf y R k x * hf y R l x = hG y k l := fun k l => by
    --> k l : ℕ  ⊢ ∫ (x : Space), hf y R k x * hf y R l x = hG y k l
    unfold hf; rw [integral_sum_mul_sum _ _ _ _ (by intros; fun_prop), nest]
    --> ⊢ ∑ i ∈ range (tn (y + dim 1)), hC y k i * ∑ j ∈ range (tn (y + dim 1)), hC y l j * ∫ (x : Space), hg y R i x * hg y R j x = hG y k l
    simp only [hg, gs_ov (add_pos (p _) (p _)), add_sub_add_right_eq_sub, pt_d]; /-> ⊢ ∑ x ∈ range (tn (y + dim 1)), hC y k x * ∑ x_1 ∈ range (tn (y + dim 1)), hC y l x_1 * ovl (he y x) (he y x_1) (∑ k ∈ range 3, (hX y x k - hX y x_1 k) ^ 2) = hG y k l -/ rfl
  have H : ∀ k, form₁ (fun x => -bZ y / ‖x-R‖) (hf y R k) (hf y R k) = hE y k := fun k => by
    --> k : ℕ  ⊢ form₁ (fun x => -bZ y / ‖x - R‖) (hf y R k) (hf y R k) = hE y k
    unfold hf; rw [form₁_sum_sum (by fun_prop) _ _ _ _ (fun _ _ => hg_tr _ _ _) (fun _ _ => hg_tr _ _ _), nest]
    --> ⊢ ∑ i ∈ range (tn (y + dim 1)), hC y k i * ∑ j ∈ range (tn (y + dim 1)), hC y k j * form₁ (fun x => -bZ y / ‖x - R‖) (hg y R i) (hg y R j) = hE y k
    refine sc fun i _ => congrArg _ (sc fun j _ => congrArg _ ?_)
    --> i : ℕ;  x✝¹ : i < tn (y + dim 1);  j : ℕ;  x✝ : j < tn (y + dim 1)
    --> ⊢ form₁ (fun x => -bZ y / ‖x - R‖) (hg y R i) (hg y R j) = hH y i j
    have e : ∀ x, -bZ y / ‖x-R‖ * (hg y R i x * hg y R j x) = (-bZ y * exp (-(he y i * he y j / (he y i + he y j)) * hd y i j)) * (1/‖x-R‖ * gs (he y i + he y j) (productCentre (he y i) (pt (hX y i)) (he y j) (pt (hX y j)) + R) x) := fun x => by
      --> x : Space
      --> ⊢ -bZ y / ‖x - R‖ * (hg y R i x * hg y R j x) = -bZ y * rexp (-(he y i * he y j / (he y i + he y j)) * hd y i j) * (1 / ‖x - R‖ * gs (he y i + he y j) (productCentre (he y i) (pt (hX y i)) (he y j) (pt (hX y j)) + R) x)
      simp only [hg, gs_sh, gs_mul (add_pos (p _) (p _)), pt_d, hd]; /-> ⊢ -bZ y / ‖x - R‖ * (rexp (… * ∑ k ∈ range 3, (hX y i k - hX y j k) ^ 2) * gs (he y i + he y j) (productCentre (he y i) (pt (hX y i)) (he y j) (pt (hX y j))) (x - R)) = -bZ y * rexp (-(he y i * he y j / (he y i + he y j)) * ∑ k ∈ range 3, (hX y i k - hX y j k) ^ 2) * (1 / ‖x - R‖ * gs (he y i + he y j) (productCentre (he y i) (pt (hX y i)) (he y j) (pt (hX y j))) (x - R)) -/ ring
    rw [form_Tk (by fun_prop) (hg_tr _ _ _) (hg_tr _ _ _), show Tk (hg y R i) (hg y R j) = _ from Tk_gs (p i) _ (hg_tr _ _ _)]
    --> ⊢ (∫ (x : Space), Lg 1 0 (he y i) (pt (hX y i) + R) x * hg y R j x) + ∫ (x : Space), -bZ y / ‖x - R‖ * (hg y R i x * hg y R j x) = hH y i j
    simp only [e]; rw [integral_const_mul, gs_cou (add_pos (p _) (p _))]
    --> ⊢ … + -bZ y * rexp (-(he y i * he y j / (he y i + he y j)) * hd y i j) * cou (he y i + he y j) (‖productCentre (he y i) (pt (hX y i)) (he y j) (pt (hX y j)) + R - R‖ ^ 2) = hH y i j
    simp only [hg, Lg_gs (p _) (p _), add_sub_add_right_eq_sub, add_sub_cancel_right, pc_pt, pt_d, pt_n, hH, hS, hd]; ring
  have T : ∀ q ∈ hydrogenShells (bN y), Trial fun x => hydrogenState (bZ y) q (x-R) := fun q hq => by
    --> q : ℕ × ℤ × ℕ;  hq : q ∈ hydrogenShells (bN y)  ⊢ Trial fun x => hydrogenState (bZ y) q (x - R)
    have := trial_hydrogenState Z hq; /-> this : Trial (hydrogenState (bZ y) q) -/ fun_prop
  have a := sum_le_sum fun k (_ : k ∈ range (tm (y + dim 1))) => (hf_tr y R k).le_form₁ (by fun_prop) (fun q hq => (T q hq).weight) fun g hg => hydrogen_shells Z R (bN y) hg
  --> a : ∑ i ∈ range (tm (y + dim 1)), ((bohrLevel (bZ y) (bN y) * ∫ (x : Space), hf y R i x ^ 2) - ∑ a ∈ hydrogenShells (bN y), (bohrLevel (bZ y) (bN y) - bohrLevel (bZ y) (a.2.2 + a.1)) * (∫ (x : Space), hydrogenState (bZ y) a (x - R) * hf y R i x) ^ 2) ≤ ∑ i ∈ range (tm (y + dim 1)), form₁ (fun x => -bZ y / ‖x - R‖) (hf y R i) (hf y R i)
  have b := sum_le_sum fun q hq => mul_le_mul_of_nonneg_left (near (hf_tr y R) (m := tm (y + dim 1)) (by simp only [G]; exact F.2.1 y hy) (T q hq) hu.trial
    ((integral_sub_right_eq_self (fun x => hydrogenState (bZ y) q x * hydrogenState (bZ y) q x) R).trans (by rw [hydrogenState_orthonormal Z hq hq, if_pos rfl])))
    (sub_nonneg.2 (Radial.bohrLevel_strictMono Z (mem_filter.1 hq).2.2).le)
  have L : bL y = ∑ q ∈ hydrogenShells (bN y), (bohrLevel (bZ y) (bN y) - bohrLevel (bZ y) (q.2.2 + q.1)) := by rw [sum_hydrogenShells]; /-> ⊢ bL y = ∑ l ∈ range (bN y), ∑ k ∈ range (2 * l + 1), ∑ j ∈ range (bN y - l), (bohrLevel (bZ y) (bN y) - bohrLevel (bZ y) ((l, ↑k - ↑l, j).2.2 + (l, ↑k - ↑l, j).1)) -/ rfl
  simp only [H, pow_two (hf _ _ _ _), G] at a
  --> a : ∑ x ∈ range (tm (y + dim 1)), (bohrLevel (bZ y) (bN y) * hG y x x - ∑ a ∈ hydrogenShells (bN y), … * (∫ (x_1 : Space), hydrogenState (bZ y) a (x_1 - R) * hf y R x x_1) ^ 2) ≤ ∑ x ∈ range (tm (y + dim 1)), hE y x
  rw [sum_sub_distrib, sum_comm] at a
  --> a : ∑ x ∈ range (tm (y + dim 1)), bohrLevel (bZ y) (bN y) * hG y x x - ∑ y_1 ∈ hydrogenShells (bN y), ∑ x ∈ range (tm (y + dim 1)), (bohrLevel (bZ y) (bN y) - bohrLevel (bZ y) (y_1.2.2 + y_1.1)) * (∫ (x_1 : Space), hydrogenState (bZ y) y_1 (x_1 - R) * hf y R x x_1) ^ 2 ≤ …
  simp only [show ∀ l o n c : ℝ, l * (1.2 * (1-o) * n + c) = l * (1.2*n+c) + l*o*(-1.2*n) by intros; ring, sum_add_distrib, ← sum_mul, ← L] at b
  have a := mul_le_mul_of_nonneg_right a (by positivity : 0 ≤ ∫ x, u x^2)
  --> a : (… - …) * ∫ (x : Space), u x ^ 2 ≤ (∑ x ∈ range (tm (y + dim 1)), hE y x) * ∫ (x : Space), u x ^ 2
  rw [bK, sum_sub_distrib, show bohr y (bN y) = bohrLevel (bZ y) (bN y) from rfl]
  --> ⊢ 0 ≤ (… + (1.2 * (bL y - (∑ x ∈ range (tm (y + dim 1)), bohrLevel (bZ y) (bN y) * hG y x x - ∑ x ∈ range (tm (y + dim 1)), hE y x)) - bohrLevel (bZ y) (bN y) + 3 * bB y - 3 * bB y) * ∫ (x : Space), u x ^ 2) + …
  simp only [← mul_sum] at a ⊢
  --> a : (bohrLevel (bZ y) (bN y) * ∑ i ∈ range (tm (y + dim 1)), hG y i i - ∑ x ∈ hydrogenShells (bN y), (bohrLevel (bZ y) (bN y) - bohrLevel (bZ y) (x.2.2 + x.1)) * ∑ i ∈ range (tm (y + dim 1)), (∫ (x_1 : Space), hydrogenState (bZ y) x (x_1 - R) * hf y R i x_1) ^ 2) * ∫ (x : Space), u x ^ 2 ≤ …
  --> ⊢ 0 ≤ (… + (1.2 * (bL y - (bohrLevel (bZ y) (bN y) * ∑ i ∈ range (tm (y + dim 1)), hG y i i - …)) - bohrLevel (bZ y) (bN y) + 3 * bB y - 3 * bB y) * ∫ (x : Space), u x ^ 2) + …
  linarith [hydrogen_shells Z R (bN y) hu]
def Vb (y : ℕ) (r : ℝ) : ℝ := bA y * bZ y * (exp (-(2 * bB y) * r^2) / r) + -(bA y * bK y) * exp (-(2 * bB y) * r^2)
@[fun_prop] lemma Vb_w (y) (R : Space) : Weight fun x => Vb y ‖x-R‖ := by
  have : Trial (gs (2 * bB y) R) := gs_tr (mul_pos two_pos (posi_pos _))
  show Weight fun x => _ * (gs _ R x / _) + _ * gs _ R x; generalize gs _ R = g at *; /-> g : Space → ℝ;  this : Trial g  ⊢ Weight fun x => bA y * bZ y * (g x / ‖x - R‖) + -(bA y * bK y) * g x -/ fun_prop
lemma base_atom (F : Base.Facts) {y} (hy : y < 4) (R) {u} (hu : Test u) :
    ∫ x, Vb y ‖x-R‖ * u x^2 ≤ bA y * (∫ x, gs (2 * bB y) R x * gradSq u x) / 2 + bA y * 6 * bL y * ∑ k ∈ range (tm (y + dim 1)), (∫ x, tf (y + dim 1) R k x * u x)^2 := by
  have b0 : 0 < bB y := posi_pos _
  have tv : Test fun x => gs (bB y) R x * u x := ⟨gs_sm.mul hu.1, hu.2.mul_left⟩
  have h := hyd F hy R tv
  --> h : 0 ≤ ((form₁ (fun x => -bZ y / ‖x - R‖) (fun x => gs (bB y) R x * u x) fun x => gs (bB y) R x * u x) + (bK y - 3 * bB y) * ∫ (x : Space), (gs (bB y) R x * u x) ^ 2) + 6 * bL y * ∑ k ∈ range (tm (y + dim 1)), (∫ (x : Space), hf y R k x * (gs (bB y) R x * u x)) ^ 2
  have e1 : ∀ k x, hf y R k x * (gs (bB y) R x * u x) = tf (y + dim 1) R k x * u x := fun k x => by
    --> k : ℕ;  x : Space  ⊢ hf y R k x * (gs (bB y) R x * u x) = tf (y + dim 1) R k x * u x
    rw [← mul_assoc, hf, sum_mul]; congr 1; refine sc fun i hi => ?_
    --> i : ℕ;  hi : i < tn (y + dim 1)
    --> ⊢ hC y k i * hg y R i x * gs (bB y) R x = tC (y + dim 1) k i * tg (y + dim 1) R i x
    have q := F.1 y hy i hi
    --> q : 1e-9 ≤ te (y + dim 1) i + -bB y
    have e : he y i = te (y + dim 1) i + -bB y := max_eq_left q
    have z : (0:Space) = pt fun _ => 0 := by ext k; /-> k : Fin 3  ⊢ WithLp.ofLp 0 k = (pt fun x => 0).ofLp k -/ fin_cases k <;> rfl
    --> z : 0 = pt fun x => 0
    have := gs_mul (a := te (y + dim 1) i) (b := -bB y) (by linarith) (pt (tX (y + dim 1) i)) 0 (x-R)
    --> this : gs (te (y + dim 1) i) (pt (tX (y + dim 1) i)) (x - R) * gs (-bB y) 0 (x - R) = rexp (-(te (y + dim 1) i * -bB y / (te (y + dim 1) i + -bB y)) * ‖pt (tX (y + dim 1) i) - 0‖ ^ 2) * gs (te (y + dim 1) i + -bB y) (productCentre (te (y + dim 1) i) (pt (tX (y + dim 1) i)) (-bB y) 0) (x - R)
    rw [sub_zero, pt_n, ← e, z, pc_pt, ← z, ← e] at this
    --> this : … = rexp (-(te (y + dim 1) i * -bB y / he y i) * ∑ k ∈ range 3, tX (y + dim 1) i k ^ 2) * gs (he y i) (pt fun k => (te (y + dim 1) i * tX (y + dim 1) i k + -bB y * 0) / he y i) (x - R)
    rw [hC, hg, tg, gs_sh, gs_sh, mul_assoc (tC _ _ _)]; unfold hX; rw [← this]
    --> ⊢ tC (y + dim 1) k i * (gs (te (y + dim 1) i) (pt (tX (y + dim 1) i)) (x - R) * gs (-bB y) 0 (x - R)) * gs (bB y) R x = tC (y + dim 1) k i * gs (te (y + dim 1) i) (pt (tX (y + dim 1) i)) (x - R)
    simp [gs, mul_assoc, ← exp_add]
  have e2 : ∀ x, gs (2 * bB y) R x = gs (bB y) R x^2 := fun x => by simp only [gs, ← exp_nat_mul]; congr 1; push_cast; /-> x : Space  ⊢ -(2 * bB y) * ‖x - R‖ ^ 2 = 2 * (-bB y * ‖x - R‖ ^ 2) -/ ring
  have e3 : ∀ x, Vb y ‖x-R‖ = bA y * bZ y * (gs (2 * bB y) R x / ‖x-R‖) + -(bA y * bK y) * gs (2 * bB y) R x := fun _ => rfl
  have t1 : Trial (gs (bB y) R) := gs_tr b0
  have t2 : ∀ k, Trial (pd (unit k) (gs (bB y) R)) := by rw [gs_gto]; /-> ⊢ ∀ (k : Fin 3), Trial (pd (unit k) (gto (bB y) R 0)) -/ exact trial_pd_gto b0
  have l : ∀ x, ∑ k, pd (unit k) (pd (unit k) (gs (bB y) R)) x = -2 * ((1 * kfac (bB y) (‖x-R‖^2) + 0) * gs (bB y) R x) := lap_gs (bB y) R
  have sm : ContDiff ℝ (⊤:ℕ∞) (gs (bB y) R) := gs_sm
  simp only [e1] at h; rw [form₁_eq (by fun_prop) tv.trial tv.trial] at h
  --> h : 0 ≤ ((∑ k, (∫ (x : Space), pd (unit k) (fun x => gs (bB y) R x * u x) x * pd (unit k) (fun x => gs (bB y) R x * u x) x) / 2 + ∫ (x : Space), -bZ y / ‖x - R‖ * (gs (bB y) R x * u x * (gs (bB y) R x * u x))) + …) + 6 * bL y * ∑ x ∈ range (tm (y + dim 1)), (∫ (x_1 : Space), tf (y + dim 1) R x x_1 * u x_1) ^ 2
  simp only [← pow_two, integral_pd_mul_sq sm hu] at h
  --> h : 0 ≤ ((∑ x, ((∫ (x_1 : Space), gs (bB y) R x_1 ^ 2 * pd (unit x) u x_1 ^ 2) - ∫ (x_1 : Space), gs (bB y) R x_1 * pd (unit x) (pd (unit x) (gs (bB y) R)) x_1 * u x_1 ^ 2) / 2 + ∫ (x : Space), -bZ y / ‖x - R‖ * (gs (bB y) R x * u x) ^ 2) + …) + …
  simp only [e3, e2]; generalize gs (bB y) R = g at *
  --> g : Space → ℝ;  tv : Test fun x => g x * u x
  --> e1 : ∀ (k : ℕ) (x : Space), hf y R k x * (g x * u x) = tf (y + dim 1) R k x * u x
  --> e2 : ∀ (x : Space), gs (2 * bB y) R x = g x ^ 2;  t1 : Trial g
  --> t2 : ∀ (k : Fin 3), Trial (pd (unit k) g)
  --> l : ∀ (x : Space), ∑ k, pd (unit k) (pd (unit k) g) x = -2 * ((1 * kfac (bB y) (‖x - R‖ ^ 2) + 0) * g x)
  --> sm : ContDiff ℝ (↑⊤) g
  --> h : 0 ≤ ((∑ x, ((∫ (x_1 : Space), g x_1 ^ 2 * pd (unit x) u x_1 ^ 2) - ∫ (x_1 : Space), g x_1 * pd (unit x) (pd (unit x) g) x_1 * u x_1 ^ 2) / 2 + ∫ (x : Space), -bZ y / ‖x - R‖ * (g x * u x) ^ 2) + (bK y - 3 * bB y) * ∫ (x : Space), (g x * u x) ^ 2) + …
  --> ⊢ ∫ (x : Space), (bA y * bZ y * (g x ^ 2 / ‖x - R‖) + -(bA y * bK y) * g x ^ 2) * u x ^ 2 ≤ (bA y * ∫ (x : Space), g x ^ 2 * gradSq u x) / 2 + …
  have i1 : ∑ k, ∫ x, g x^2 * pd (unit k) u x^2 = ∫ x, g x^2 * gradSq u x := by
    rw [← integral_finsetSum _ (by intros; fun_prop)]; /-> ⊢ ∫ (a : Space), ∑ i, g a ^ 2 * pd (unit i) u a ^ 2 = ∫ (x : Space), g x ^ 2 * gradSq u x -/ simp only [gradSq, mul_sum]
  have i2 : -6 * bB y * ∫ x, (g x * u x)^2 ≤ ∑ k, ∫ x, g x * pd (unit k) (pd (unit k) g) x * u x^2 := by
    rw [← integral_finsetSum _ (by intros; fun_prop), ← integral_const_mul]
    --> ⊢ ∫ (a : Space), -6 * bB y * (g a * u a) ^ 2 ≤ ∫ (a : Space), ∑ i, g a * pd (unit i) (pd (unit i) g) a * u a ^ 2
    refine integral_mono (by fun_prop) (by fun_prop) fun x => ?_
    --> x : Space  ⊢ -6 * bB y * (g x * u x) ^ 2 ≤ ∑ i, g x * pd (unit i) (pd (unit i) g) x * u x ^ 2
    simp only [← sum_mul, ← mul_sum, l, kfac]; /-> ⊢ -6 * bB y * (g x * u x) ^ 2 ≤ g x * (-2 * ((1 * (bB y * (3 - 2 * bB y * ‖x - R‖ ^ 2)) + 0) * g x)) * u x ^ 2 -/ linarith [sq_nonneg (bB y * ‖x-R‖ * g x * u x)]
  rw [← sum_div, sum_sub_distrib, i1] at h
  --> h : 0 ≤ ((((∫ (x : Space), g x ^ 2 * gradSq u x) - ∑ x, …) / 2 + …) + …) + …
  simp (disch := fun_prop) only [show ∀ x, (bA y * bZ y * (g x^2 / ‖x-R‖) + -(bA y * bK y) * g x^2) * u x^2 = -bA y * (-bZ y / ‖x-R‖ * (g x * u x)^2) + -(bA y * bK y) * (g x * u x)^2 from fun _ => by ring, integral_add, integral_const_mul]
  --> ⊢ (-bA y * ∫ (a : Space), -bZ y / ‖a - R‖ * (g a * u a) ^ 2) + -(bA y * bK y) * ∫ (a : Space), (g a * u a) ^ 2 ≤ …
  have A : 0 ≤ bA y := (posi_pos _).le
  linear_combination bA y * h + (bA y / 2) * i2
end B
end
end

-- Module Loc
def Loc.Facts : Prop :=
  (∀ «y» : ℕ, «y» < Numerics.«nL» → (Numerics.psd ((2 : ℕ) * (Numerics.«tm» «y»)) fun «p» «q» : ℕ => ((Numerics.«dl» «p» «q») - ((Numerics.«dl» («p» % (2 : ℕ)) («q» % (2 : ℕ))) * (∑ «i» ∈ Finset.range (Numerics.«tn» «y»), ((Numerics.«tC» «y» («p» / (2 : ℕ)) «i») * … (the rest restates the numerics in Lean)
section
noncomputable section
namespace B
open QM Finset Real Numerics
def S4 (n : ℕ) (F : ℕ → ℕ → ℕ → ℕ → ℝ) : ℝ := ∑ p ∈ range n, ∑ q ∈ range n, ∑ r ∈ range n, ∑ s ∈ range n, F p q r s
lemma S4a (n F) : S4 n F = S4 n fun p q r s => F q p r s := sum_comm
lemma S4b (n F) : S4 n F = S4 n fun p q r s => F p r q s := sc fun _ _ => sum_comm
lemma S4c (n F) : S4 n F = S4 n fun p q r s => F p q s r := sc fun _ _ => sc fun _ _ => sum_comm
lemma S4e {n F G} (h : ∀ p < n, ∀ q < n, ∀ r < n, ∀ s < n, F p q r s = G p q r s) : S4 n F = S4 n G :=
  sc fun p a => sc fun q b => sc fun r c => sc (h p a q b r c)
lemma S4f (n F) : S4 n F = ∑ a ∈ range (n*n), ∑ b ∈ range (n*n), F (a/n) (a%n) (b/n) (b%n) := by
  simp only [sum_range_div_mod]; exact (sum_range_div_mod n n fun p q => ∑ r ∈ range n, ∑ s ∈ range n, F p q r s).symm
lemma S4add (n F G) : S4 n F + S4 n G = S4 n fun p q r s => F p q r s + G p q r s := by simp only [S4, sum_add_distrib]
lemma S4pos {n A} (h : psd (n*n) A) (v : ℕ → ℕ → Fock) : 0 ≤ S4 n fun p q r s => A (p*n+q) (r*n+s) * inner ℝ (v p q) (v r s) := by
  simp only [S4f, Nat.div_add_mod']; exact Fock.sum_inner_nonneg h fun a => v (a/n) (a%n)
lemma sdp_alg (y) (γ : ℕ → ℕ → ℝ) (Γ : ℕ → ℕ → ℕ → ℕ → ℝ) :
    S4 (tm y) (fun p q r s => s4 y 0 p q r s * (4 * dl p r * dl q s - 2 * dl p s * dl q r - 2 * dl p r * γ s q - 2 * dl q s * γ r p + dl p s * γ r q + dl q r * γ s p + Γ p q r s)
      + s4 y 1 p q r s * (dl q s * γ p r + Γ p s q r - sC y r s * γ p q - sC y p q * γ r s + sC y p q * sC y r s)
      + s4 y 2 p q r s * (3 * dl q s * γ p r - 2 * Γ p s r q - Γ p s q r))
    + (sE y + ∑ p ∈ range (tm y), ∑ q ∈ range (tm y), sU y p q * γ p q) = S4 (tm y) fun p q r s => sV y p q r s * Γ p q r s := by
  have d : ∀ r < tm y, ∀ f : ℕ → ℝ, ∑ s ∈ range (tm y), dl r s * f s = f r := fun r h f => by simp [dl, h]
  have e1 : sE y = S4 (tm y) (fun p q r s => 2 * (dl q r * (dl p s * s4 y 0 p q r s)) - 4 * (dl p r * (dl q s * s4 y 0 p q r s)) - s4 y 1 p q r s * (sC y p q * sC y r s)) :=
    sc fun p a => sc fun q b => by simp only [sum_sub_distrib, ← mul_sum, d p a, d q b]
  have e2 : ∑ p ∈ range (tm y), ∑ q ∈ range (tm y), sU y p q * γ p q =
      S4 (tm y) (fun p q r s => 2 * (dl r s * s4 y 0 r q s p) * γ p q) + S4 (tm y) (fun p q r s => 2 * (dl r s * s4 y 0 q r p s) * γ p q)
      + S4 (tm y) (fun p q r s => -(dl r s * s4 y 0 r q p s) * γ p q) + S4 (tm y) (fun p q r s => -(dl r s * s4 y 0 q r s p) * γ p q)
      + S4 (tm y) (fun p q r s => -(dl r s * (s4 y 1 p r q s + 3 * s4 y 2 p r q s)) * γ p q)
      + S4 (tm y) (fun p q r s => s4 y 1 r s p q * sC y r s * γ p q) + S4 (tm y) (fun p q r s => s4 y 1 p q r s * sC y r s * γ p q) := by
    simp only [S4add]; refine sc fun p _ => sc fun q _ => ?_
    --> p : ℕ;  x✝¹ : p < tm y;  q : ℕ;  x✝ : q < tm y
    --> ⊢ sU y p q * γ p q = ∑ r ∈ range (tm y), ∑ s ∈ range (tm y), (fun p q r s => … + … + -(dl r s * s4 y 0 r q p s) * γ p q + -(dl r s * s4 y 0 q r s p) * γ p q + … + s4 y 1 r s p q * sC y r s * γ p q + s4 y 1 p q r s * sC y r s * γ p q) p q r s
    rw [sU, sum_mul]; refine sc fun r h => ?_
    --> r : ℕ;  h : r < tm y
    --> ⊢ (2 * s4 y 0 r q r p + 2 * s4 y 0 q r p r - s4 y 0 r q p r - s4 y 0 q r r p - (s4 y 1 p r q r + 3 * s4 y 2 p r q r) + ∑ s ∈ range (tm y), (s4 y 1 p q r s + s4 y 1 r s p q) * sC y r s) * γ p q = …
    simp only [add_mul, sum_add_distrib, ← sum_mul, sum_neg_distrib, ← mul_sum, d r h]; /-> ⊢ (… - …) * γ p q + ((∑ x ∈ range (tm y), s4 y 1 p q r x * sC y r x) * γ p q + (∑ x ∈ range (tm y), s4 y 1 r x p q * sC y r x) * γ p q) = 2 * s4 y 0 r q r p * γ p q + 2 * s4 y 0 q r p r * γ p q + -s4 y 0 r q p r * γ p q + -s4 y 0 q r r p * γ p q + -(s4 y 1 p r q r + 3 * s4 y 2 p r q r) * γ p q + (∑ x ∈ range (tm y), s4 y 1 r x p q * sC y r x) * γ p q + (∑ x ∈ range (tm y), s4 y 1 p q r x * sC y r x) * γ p q -/ ring
  have a1 : ∀ F, S4 (tm y) F = S4 (tm y) fun p q r s => F s q p r := fun F => by rw [S4a, S4b, S4c, S4a]
  have a2 : ∀ F, S4 (tm y) F = S4 (tm y) fun p q r s => F r p q s := fun F => by rw [S4a, S4b]
  have a3 : ∀ F, S4 (tm y) F = S4 (tm y) fun p q r s => F r q p s := fun F => by rw [S4a, S4b, S4a]
  have a4 : ∀ F, S4 (tm y) F = S4 (tm y) fun p q r s => F s p q r := fun F => by rw [S4a, S4b, S4c]
  have a6 : ∀ F, S4 (tm y) F = S4 (tm y) fun p q r s => F r s p q := fun F => by rw [S4b, S4a, S4c, S4b]
  have a7 : ∀ F, S4 (tm y) F = S4 (tm y) fun p q r s => F p s q r := fun F => by rw [S4b, S4c]
  have a8 : ∀ F, S4 (tm y) F = S4 (tm y) fun p q r s => F p s r q := fun F => by rw [S4b, S4c, S4b]
  have e3 : S4 (tm y) (fun p q r s => sV y p q r s * Γ p q r s) = S4 (tm y) (fun p q r s => (s4 y 1 p r s q - s4 y 2 p r s q) * Γ p q r s) + S4 (tm y) (fun p q r s => -2 * s4 y 2 p s r q * Γ p q r s) + S4 (tm y) (fun p q r s => s4 y 0 p q r s * Γ p q r s) := by
    simp only [S4add]; apply S4e; intros; unfold sV; /-> a✝³ : p✝ < tm y;  a✝² : q✝ < tm y;  a✝¹ : r✝ < tm y;  a✝ : s✝ < tm y  ⊢ (s4 y 0 p✝ q✝ r✝ s✝ + (s4 y 1 p✝ r✝ s✝ q✝ - s4 y 2 p✝ r✝ s✝ q✝) - 2 * s4 y 2 p✝ s✝ r✝ q✝) * Γ p✝ q✝ r✝ s✝ = (s4 y 1 p✝ r✝ s✝ q✝ - s4 y 2 p✝ r✝ s✝ q✝) * Γ p✝ q✝ r✝ s✝ + -2 * s4 y 2 p✝ s✝ r✝ q✝ * Γ p✝ q✝ r✝ s✝ + s4 y 0 p✝ q✝ r✝ s✝ * Γ p✝ q✝ r✝ s✝ -/ ring
  have ad : ∀ {a b c d : ℝ}, a = b → c = d → a + c = b + d := congrArg₂ _
  rw [e1, e2.trans (ad (ad (ad (ad (ad (ad (a1 _) (a2 _)) (a3 _)) (a4 _)) (S4b _ _)) (a6 _)) rfl), e3.trans (ad (ad (a7 _) (a8 _)) rfl)]
  simp only [S4add]; apply S4e; intros; /-> a✝³ : p✝ < tm y;  a✝² : q✝ < tm y;  a✝¹ : r✝ < tm y;  a✝ : s✝ < tm y  ⊢ (long) -/ ring
lemma sW_sV (y) (Γ : ℕ → ℕ → ℕ → ℕ → ℝ) (h : ∀ p q r s, Γ p q r s = Γ q p s r) :
    S4 (tm y) (fun p q r s => sW y p q r s * Γ p q r s) = S4 (tm y) fun p q r s => sV y p q r s * Γ p q r s := by
  have a := (S4a (tm y) fun p q r s => sV y p q r s * Γ p q r s / 2).trans (S4c _ _)
  --> a : (S4 (tm y) fun p q r s => sV y p q r s * Γ p q r s / 2) = S4 (tm y) fun p q r s => sV y q p s r * Γ q p s r / 2
  have b := congrArg (· + S4 (tm y) fun p q r s => sV y p q r s * Γ p q r s / 2) a
  --> b : ((S4 (tm y) fun p q r s => sV y p q r s * Γ p q r s / 2) + S4 (tm y) fun p q r s => sV y p q r s * Γ p q r s / 2) = (S4 (tm y) fun p q r s => sV y q p s r * Γ q p s r / 2) + S4 (tm y) fun p q r s => sV y p q r s * Γ p q r s / 2
  simp only [S4add, add_halves] at b; rw [b]; apply S4e; intro p _ q _ r _ s _; rw [h q p s r, sW]; /-> b : (S4 (tm y) fun p q r s => sV y p q r s * Γ p q r s) = S4 (tm y) fun p q r s => sV y q p s r * Γ q p s r / 2 + sV y p q r s * Γ p q r s / 2;  p : ℕ;  a✝³ : p < tm y;  q : ℕ;  a✝² : q < tm y;  r : ℕ;  a✝¹ : r < tm y;  s : ℕ;  a✝ : s < tm y  ⊢ (sV y p q r s + sV y q p s r) / 2 * Γ p q r s = sV y q p s r * Γ p q r s / 2 + sV y p q r s * Γ p q r s / 2 -/ ring
def so (p s : ℕ) : ℕ := 2*p+s
lemma so_d {s t} (hs : s < 2) (ht : t < 2) (p q : ℕ) : SpinOrbitals.δ (so p s) (so q t) = if s = t then dl p q else 0 := by
  unfold SpinOrbitals.δ dl so; /-> ⊢ (if 2 * p + s = 2 * q + t then 1 else 0) = if s = t then if p = q then 1 else 0 else 0 -/ split_ifs <;> first | rfl | omega
lemma sdp {σ c y} (m : SpinOrbitals σ c) (h : ∀ w < 3, psd (tm y * tm y) fun i j => sM y w i j) :
    sE y + ∑ p ∈ range (tm y), ∑ q ∈ range (tm y), sU y p q * ∑ a ∈ range 2, m.γ (so p a) (so q a) ≤
    S4 (tm y) fun p q r s => sW y p q r s * ∑ a ∈ range 2, ∑ b ∈ range 2, m.Γ (so p a) (so q b) (so r a) (so s b) := by
  rw [sW_sV y (fun p q r s => ∑ a ∈ range 2, ∑ b ∈ range 2, m.Γ (so p a) (so q b) (so r a) (so s b)) fun p q r s => sum_comm.trans (sc fun a _ => sc fun b _ => by rw [m.Γ_swap_left, m.Γ_swap_right, neg_neg])]
  --> ⊢ … ≤ S4 (tm y) fun p q r s => sV y p q r s * …
  rw [← sdp_alg y fun p q => ∑ a ∈ range 2, m.γ (so p a) (so q a), le_add_iff_nonneg_left]
  have Q := fun a b => S4pos (h 0 (by omega)) fun p q => m.c (so p a) (m.c (so q b) m.Ψ)
  --> Q : ∀ (a b : ℕ), 0 ≤ S4 (tm y) fun p q r s => sM y 0 (p * tm y + q) (r * tm y + s) * inner ℝ ((m.c (so p a)) ((m.c (so q b)) m.Ψ)) ((m.c (so r a)) ((m.c (so s b)) m.Ψ))
  --> ⊢ (long)
  let E := fun a b p q => m.c (so q b) (m.a (so p a) m.Ψ)
  have G := S4pos (h 1 (by omega)) fun p q => E 0 0 p q + E 1 1 p q - sC y p q • m.Ψ
  --> G : 0 ≤ S4 (tm y) fun p q r s => sM y 1 (p * tm y + q) (r * tm y + s) * inner ℝ (E 0 0 p q + E 1 1 p q - sC y p q • m.Ψ) (E 0 0 r s + E 1 1 r s - sC y r s • m.Ψ)
  --> ⊢ (long)
  have T := fun a b => S4pos (h 2 (by omega)) (E a b)
  --> T : ∀ (a b : ℕ), 0 ≤ S4 (tm y) fun p q r s => sM y 2 (p * tm y + q) (r * tm y + s) * inner ℝ (E a b p q) (E a b r s)
  --> ⊢ (long)
  have T0 := S4pos (h 2 (by omega)) fun p q => E 0 0 p q - E 1 1 p q
  --> T0 : 0 ≤ S4 (tm y) fun p q r s => sM y 2 (p * tm y + q) (r * tm y + s) * inner ℝ (E 0 0 p q - E 1 1 p q) (E 0 0 r s - E 1 1 r s)
  --> ⊢ (long)
  have T1 := add_nonneg (T 0 1) (T 1 0)
  --> T1 : 0 ≤ (S4 (tm y) fun p q r s => sM y 2 (p * tm y + q) (r * tm y + s) * inner ℝ (E 0 1 p q) (E 0 1 r s)) + S4 (tm y) fun p q r s => sM y 2 (p * tm y + q) (r * tm y + s) * inner ℝ (E 1 0 p q) (E 1 0 r s)
  --> ⊢ (long)
  refine (add_nonneg (add_nonneg (add_nonneg (Q 0 0) (Q 0 1)) (add_nonneg (Q 1 0) (Q 1 1))) (add_nonneg (add_nonneg G T0) (add_nonneg T1 T1))).trans_eq ?_
  simp only [S4add]; apply S4e; intro p _ q _ r _ s _
  --> p : ℕ;  a✝³ : p < tm y;  q : ℕ;  a✝² : q < tm y;  r : ℕ;  a✝¹ : r < tm y;  s : ℕ;  a✝ : s < tm y
  --> ⊢ (long)
  have g1 : ∀ p q, inner ℝ (m.c q (m.a p m.Ψ)) m.Ψ = m.γ p q := fun p q => m.adjoint _ _ _
  have g2 : ∀ p q, inner ℝ m.Ψ (m.c q (m.a p m.Ψ)) = m.γ p q := fun p q => by rw [real_inner_comm, g1]
  have g3 : ∀ a b, m.Γ (so r a) (so s b) (so p a) (so q b) = m.Γ (so p a) (so q b) (so r a) (so s b) := fun _ _ => real_inner_comm _ _
  have g4 : ∀ a b, m.Γ (so p a) (so s b) (so q a) (so r b) = -m.Γ (so p a) (so s b) (so r b) (so q a) := fun _ _ => by
    --> ⊢ m.Γ (so p x✝¹) (so s x✝) (so q x✝¹) (so r x✝) = -m.Γ (so p x✝¹) (so s x✝) (so r x✝) (so q x✝¹)
    simp only [SpinOrbitals.Γ]; /-> ⊢ inner ℝ ((m.a (so s x✝)) ((m.a (so p x✝¹)) m.Ψ)) ((m.a (so r x✝)) ((m.a (so q x✝¹)) m.Ψ)) = -inner ℝ ((m.a (so s x✝)) ((m.a (so p x✝¹)) m.Ψ)) ((m.a (so q x✝¹)) ((m.a (so r x✝)) m.Ψ)) -/ rw [m.aa (so r _), inner_neg_right]
  have g5 : ∀ a b, m.Γ (so p a) (so s a) (so r b) (so q b) = m.Γ (so p a) (so s a) (so r b) (so q b) := fun _ _ => rfl
  simp only [E, inner_add_left, inner_add_right, inner_sub_left, inner_sub_right, real_inner_smul_left, real_inner_smul_right, m.Q, m.G, g1, g2, m.normal, g3, g4, s4, sum_range_succ, sum_range_zero]
  simp (disch := omega) only [so_d, if_true, zero_ne_one, one_ne_zero, if_false]
  ring
lemma thf_ge (y s) : posi (thp y 0) ≤ thf y s := le_add_of_nonneg_right (mul_nonneg (posi_pos _).le (by positivity))
lemma thf_pos (y s) : 0 < thf y s := (posi_pos _).trans_le (thf_ge _ _)
lemma RT_int (hR : ∀ r, 0 ≤ r → 0.001 ≤ Rf r) (y R) {N} (i j : Fin N) : Weight fun x : Config N => 1 / RT y R (x i) (x j) := by
  have : Slow fun x : Config N => 1 / RT y R (x i) (x j) := by
    refine ⟨by unfold RT Rf thf; fun_prop, 1/(0.001*posi (thp y 0)), 0, fun x => ?_⟩
    --> x : Config N  ⊢ |1 / RT y R (x i) (x j)| ≤ 1 / (1e-3 * posi (thp y 0)) * (1 + ‖x‖) ^ 0
    have a := posi_pos (thp y 0)
    --> a : 0 < posi (thp y 0)
    have b := hR _ (norm_nonneg (x i - x j))
    --> b : 1e-3 ≤ Rf ‖x i - x j‖
    have : 0.001*posi (thp y 0) ≤ RT y R (x i) (x j) := mul_le_mul b (thf_ge _ _) a.le (by linarith)
    rw [pow_zero, mul_one, abs_of_pos (one_div_pos.2 (by linarith))]; /-> ⊢ 1 / RT y R (x i) (x j) ≤ 1 / (1e-3 * posi (thp y 0)) -/ gcongr
  exact this.weight
lemma pair_ineq (F0 : Rint.Facts) (F : Loc.Facts) (hR : ∀ r, 0 ≤ r → 0.001 ≤ Rf r) {y} (hy : y < nL) (R) {u : Config 2 → ℝ} (hu : Test u) :
    ∑ a ∈ range (tm y * tm y), ∑ b ∈ range (tm y * tm y), 2 * sW y (a/tm y) (a%tm y) (b/tm y) (b%tm y) *
      ((∫ z : Config 2, tf y R (a/tm y) (z 0) * tf y R (a%tm y) (z 1) * u z) * ∫ z : Config 2, tf y R (b/tm y) (z 0) * tf y R (b%tm y) (z 1) * u z) ≤
    ∫ z : Config 2, 1 / RT y R (z 0) (z 1) * u z^2 := by
  set n := tm y * tm y with hn
  --> ⊢ ∑ a ∈ range n, ∑ b ∈ range n, … ≤ …
  let f := fun a (z : Config 2) => tf y R (a/tm y) (z 0) * tf y R (a%tm y) (z 1)
  have If : ∀ a, Integrable fun z => f a z * u z := fun a => by unfold f; /-> a : ℕ  ⊢ Integrable (fun z => tf y R (a / tm y) (z 0) * tf y R (a % tm y) (z 1) * u z) volume -/ fun_prop
  let c := fun a => ∫ z, f a z * u z
  let d := fun i => ∑ a ∈ range n, c a * sX y a i
  have H := ((HI.sum (n := n) fun i _ => HI.sum (n := n) fun j _ => (rT4_ok F0 hy R (i/tm y) (j/tm y) (i%tm y) (j%tm y)).mul (d i * d j)).cg
    (g := fun x z => RT y R x z * (∑ i ∈ range n, d i * (tf y R (i/tm y) x * tf y R (i%tm y) z))^2) (w := quad n (sR y) d)
    (fun x z => by rw [pow_two, sum_mul_sum]; simp only [mul_sum]; /-> x z : Space  ⊢ ∑ x_1 ∈ range n, ∑ i ∈ range n, RT y R x z * (d x_1 * (tf y R (x_1 / tm y) x * tf y R (x_1 % tm y) z) * (d i * (tf y R (i / tm y) x * tf y R (i % tm y) z))) = ∑ i ∈ range n, ∑ i_1 ∈ range n, d i * d i_1 * (RT y R x z * (tf y R (i / tm y) x * tf y R (i_1 / tm y) x * (tf y R (i % tm y) z * tf y R (i_1 % tm y) z))) -/ exact sc fun _ _ => sc fun _ _ => by ring)
    (sc fun i a => sc fun j b => by rw [sR, if_pos ⟨a, b⟩]; ring)).cfg
  --> H : Integrable (fun z => RT y R (z 0) (z 1) * (∑ i ∈ range n, d i * (tf y R (i / tm y) (z 0) * tf y R (i % tm y) (z 1))) ^ 2) volume ∧ ∫ (z : Config 2), RT y R (z 0) (z 1) * (∑ i ∈ range n, d i * (tf y R (i / tm y) (z 0) * tf y R (i % tm y) (z 1))) ^ 2 = quad n (sR y) d
  have I1 : Integrable fun z => (∑ i ∈ range n, d i * f i z) * u z := by unfold f; /-> ⊢ Integrable (fun z => (∑ i ∈ range n, d i * (tf y R (i / tm y) (z 0) * tf y R (i % tm y) (z 1))) * u z) volume -/ fun_prop
  have W := RT_int hR y R (0 : Fin 2) 1
  --> W : Weight fun x => 1 / RT y R (x 0) (x 1)
  have I2 : Integrable fun z : Config 2 => 1 / RT y R (z 0) (z 1) * u z^2 := by
    have : ∀ w : Config 2 → ℝ, Weight w → Integrable fun z => w z * u z^2 := by intros; /-> a✝ : Weight w✝  ⊢ Integrable (fun z => w✝ z * u z ^ 2) volume -/ fun_prop
    exact this _ W
  have K := integral_mono (I1.const_mul 2) (I2.add H.1) fun z => by
    --> z : Config 2
    --> ⊢ 2 * ((∑ i ∈ range n, d i * f i z) * u z) ≤ ((fun z => 1 / RT y R (z 0) (z 1) * u z ^ 2) + fun z => RT y R (z 0) (z 1) * (∑ i ∈ range n, d i * (tf y R (i / tm y) (z 0) * tf y R (i % tm y) (z 1))) ^ 2) z
    have p : 0 < RT y R (z 0) (z 1) := mul_pos (by linarith [hR _ (norm_nonneg (z 0 - z 1))]) (thf_pos _ _)
    have : ∀ r a b : ℝ, 0 < r → 2 * (a * b) ≤ 1/r*b^2 + r*a^2 := fun r a b h => by field_simp; /-> r a b : ℝ;  h : 0 < r  ⊢ 2 * a * b * r ≤ b ^ 2 + a ^ 2 * r ^ 2 -/ linarith [sq_nonneg (r*a-b)]
    exact this _ _ _ p
  --> K : ∫ (x : Config 2), 2 * ((∑ i ∈ range n, d i * f i x) * u x) ≤ ∫ (x : Config 2), ((fun z => 1 / RT y R (z 0) (z 1) * u z ^ 2) + fun z => RT y R (z 0) (z 1) * (∑ i ∈ range n, d i * (tf y R (i / tm y) (z 0) * tf y R (i % tm y) (z 1))) ^ 2) x
  rw [integral_add' I2 H.1, H.2, integral_const_mul, ilin _ _ _ _ If, quad_conj] at K
  --> K : 2 * ∑ i ∈ range n, d i * ∫ (x : Config 2), f i x * u x ≤ (∫ (a : Config 2), 1 / RT y R (a 0) (a 1) * u a ^ 2) + ∑ a ∈ range n, ∑ b ∈ range n, (c a * ∑ i ∈ range n, ∑ j ∈ range n, sX y a i * sR y i j * sX y b j) * c b
  refine le_trans ?_ (sub_le_iff_le_add.2 K)
  --> ⊢ … ≤ (2 * ∑ i ∈ range n, d i * ∫ (x : Config 2), f i x * u x) - ∑ a ∈ range n, ∑ b ∈ range n, (c a * ∑ i ∈ range n, ∑ j ∈ range n, sX y a i * sR y i j * sX y b j) * c b
  refine sub_nonneg.1 ((F.2.2.1 y hy c).trans_eq ?_)
  --> ⊢ ∑ i ∈ range (tm y * tm y), ∑ j ∈ range (tm y * tm y), c i * (fun a b => 2 * sX y a b - ∑ i ∈ range (tm y * tm y), sX y a i * sRX y b i - …) i j * c j = … - ∑ a ∈ range n, ∑ b ∈ range n, 2 * sW y (a / tm y) (a % tm y) (b / tm y) (b % tm y) * ((∫ (z : Config 2), tf y R (a / tm y) (z 0) * tf y R (a % tm y) (z 1) * u z) * ∫ (z : Config 2), tf y R (b / tm y) (z 0) * tf y R (b % tm y) (z 1) * u z)
  rw [show ∑ i ∈ range n, d i * c i = ∑ a ∈ range n, ∑ b ∈ range n, c a * sX y a b * c b by simp only [d, sum_mul]; /-> ⊢ ∑ x ∈ range n, ∑ i ∈ range n, c i * sX y i x * c x = ∑ a ∈ range n, ∑ b ∈ range n, c a * sX y a b * c b -/ exact sum_comm]
  --> ⊢ … = 2 * ∑ a ∈ range n, ∑ b ∈ range n, c a * sX y a b * c b - … - …
  simp only [nest _ _ _ _ (sR y), mul_sum (a := (2:ℝ)), ← sum_sub_distrib]
  refine sc fun a _ => sc fun b hb => ?_
  --> a : ℕ;  x✝ : a < tm y * tm y;  b : ℕ;  hb : b < tm y * tm y
  --> ⊢ c a * (… - …) * c b = 2 * (c a * sX y a b * c b) - (c a * ∑ i ∈ range n, sX y a i * ∑ j ∈ range n, sX y b j * sR y i j) * c b - …
  rw [sc (n := n) (f := fun i => sX y a i * sRX y b i) fun i hi => by rw [sRX, if_pos ⟨hb, hi⟩]]
  --> ⊢ c a * (2 * sX y a b - ∑ i ∈ range n, sX y a i * ∑ j ∈ range (tm y * tm y), sX y b j * sR y i j - …) * c b = …
  simp only [c, f, hn]; ring
lemma local_bound (F0 : Rint.Facts) (F : Loc.Facts) (hR : ∀ r, 0 ≤ r → 0.001 ≤ Rf r) {y} (hy : y < nL) (R) {ψ} (h : St ψ) :
    sE y + ∑ p ∈ range (tm y), ∑ q ∈ range (tm y), sU y p q * ∑ i, rdm₁ ψ i (tf y R p) (tf y R q) ≤
    ∑ i, ∑ j ∈ Iio i, ∫ x, 1 / RT y R (x i) (x j) * ψ x^2 := by
  obtain ⟨m, g, G⟩ := exists_spinOrbitals (n := 2 * tm y) (· % 2) (f := fun p => tf y R (p/2)) (by omega) h.2.1 h.1.trial.rapid h.2.2 (fun _ _ => (tf_tr _ _ _).rapid)
    (by simpa only [tf_ov, dl, SpinOrbitals.δ, sS] using F.1 y hy)
  --> m : SpinOrbitals (fun x => x % 2) (spinCount 14 7)
  --> g : ∀ p < 2 * tm y, ∀ q < 2 * tm y, p % 2 = q % 2 → m.γ p q = spinRdm₁ 7 ψ (p % 2) (tf y R (p / 2)) (tf y R (q / 2))
  --> G : ∀ p < 2 * tm y, ∀ q < 2 * tm y, ∀ r < 2 * tm y, ∀ s < 2 * tm y, p % 2 = r % 2 → q % 2 = s % 2 → m.Γ p q r s = spinRdm₂ 7 ψ (p % 2) (q % 2) (tf y R (p / 2)) (tf y R (q / 2)) (tf y R (r / 2)) (tf y R (s / 2))
  have o1 : ∀ p, ∀ s < 2, so p s % 2 = s := by unfold so; /-> ⊢ ∀ (p s : ℕ), s < 2 → (2 * p + s) % 2 = s -/ omega
  have o2 : ∀ p, ∀ s < 2, so p s / 2 = p := by unfold so; /-> ⊢ ∀ (p s : ℕ), s < 2 → (2 * p + s) / 2 = p -/ omega
  have o3 : ∀ p < tm y, ∀ s < 2, so p s < 2 * tm y := by unfold so; /-> ⊢ ∀ p < tm y, ∀ s < 2, 2 * p + s < 2 * tm y -/ omega
  let D := fun i j p q r s => rdm₂ ψ i j (fun z => tf y R p (z 0) * tf y R q (z 1)) (fun z => tf y R r (z 0) * tf y R s (z 1))
  have P : ∀ i j, i ≠ j → 2 * S4 (tm y) (fun p q r s => sW y p q r s * D i j p q r s) ≤ ∫ x, 1 / RT y R (x i) (x j) * ψ x^2 := by
    intro i j ij
    --> i j : Fin 14;  ij : i ≠ j
    have := lift₂ h.1 ij (c := 0) (e := 0) (t := range (tm y * tm y)) (M := fun a b => -(2 * sW y (a/tm y) (a%tm y) (b/tm y) (b%tm y)))
      (f := fun a z => tf y R (a/tm y) (z 0) * tf y R (a%tm y) (z 1)) (RT_int hR y R 0 1) (by intros; fun_prop) fun u hu _ => by
        --> u : (Fin 2 → Space) → ℝ;  hu : Test u
        --> x✝ : (∀ (x : Fin 14 → Space), ψ (x ∘ ⇑(Equiv.swap i j)) = -ψ x) → Pauli 2 u  ⊢ (long)
        simp only [neg_mul, sum_neg_distrib]; linarith [pair_ineq F0 F hR hy R hu]
    simp only [neg_mul, sum_neg_distrib, mul_assoc, ← mul_sum, Matrix.cons_val_zero, Matrix.cons_val_one] at this
    simp only [S4f, D]; /-> ⊢ (2 * ∑ a ∈ range (tm y * tm y), ∑ b ∈ range (tm y * tm y), sW y (a / tm y) (a % tm y) (b / tm y) (b % tm y) * rdm₂ ψ i j (fun z => tf y R (a / tm y) (z 0) * tf y R (a % tm y) (z 1)) fun z => tf y R (b / tm y) (z 0) * tf y R (b % tm y) (z 1)) ≤ … -/ linarith
  refine le_trans (le_of_eq ?_) ((sdp m (F.2.1 y hy)).trans ?_)
  --> ⊢ … = sE y + ∑ p ∈ range (tm y), ∑ q ∈ range (tm y), sU y p q * ∑ a ∈ range 2, m.γ (so p a) (so q a)
  · congr 1; refine sc fun p a => sc fun q b => congrArg _ ?_
    --> p : ℕ;  a : p < tm y;  q : ℕ;  b : q < tm y
    --> ⊢ ∑ i, rdm₁ ψ i (tf y R p) (tf y R q) = ∑ a ∈ range 2, m.γ (so p a) (so q a)
    rw [sum_by_spin 7]; refine sc fun s c => ?_
    --> s : ℕ;  c : s < 2  ⊢ ∑ i with spin 7 i = s, rdm₁ ψ i (tf y R p) (tf y R q) = m.γ (so p s) (so q s)
    rw [g _ (o3 p a s c) _ (o3 q b s c)] <;> simp only [o1 _ s c, o2 _ s c, spinRdm₁]
  --> ⊢ (S4 (tm y) fun p q r s => sW y p q r s * ∑ a ∈ range 2, ∑ b ∈ range 2, m.Γ (so p a) (so q b) (so r a) (so s b)) ≤ …
  rw [S4e (G := fun p q r s => ∑ i, ∑ j ∈ Iio i, (sW y p q r s * D i j p q r s + sW y p q r s * D j i p q r s))]
  --> ⊢ (S4 (tm y) fun p q r s => ∑ i, ∑ j < i, (sW y p q r s * D i j p q r s + sW y p q r s * D j i p q r s)) ≤ …
  · have sw : ∀ (t : Finset (Fin 14)) (F : Fin 14 → ℕ → ℕ → ℕ → ℕ → ℝ), S4 (tm y) (fun p q r s => ∑ i ∈ t, F i p q r s) = ∑ i ∈ t, S4 (tm y) (F i) := fun t F => by
      --> t : Finset (Fin 14);  F : Fin 14 → ℕ → ℕ → ℕ → ℕ → ℝ
      --> ⊢ (S4 (tm y) fun p q r s => ∑ i ∈ t, F i p q r s) = ∑ i ∈ t, S4 (tm y) (F i)
      simp only [S4, sum_comm (s := range (tm y)) (t := t)]
    simp only [sw, ← S4add]; refine sum_le_sum fun i _ => sum_le_sum fun j hj => ?_
    --> i : Fin 14;  x✝ : i ∈ univ;  j : Fin 14;  hj : j ∈ Iio i
    --> ⊢ ((S4 (tm y) fun p q r s => sW y p q r s * D i j p q r s) + S4 (tm y) fun p q r s => sW y p q r s * D j i p q r s) ≤ …
    have a := P i j (mem_Iio.1 hj).ne'
    --> a : (2 * S4 (tm y) fun p q r s => sW y p q r s * D i j p q r s) ≤ ∫ (x : Config 14), 1 / RT y R (x i) (x j) * ψ x ^ 2
    have b := P j i (mem_Iio.1 hj).ne
    --> b : (2 * S4 (tm y) fun p q r s => sW y p q r s * D j i p q r s) ≤ ∫ (x : Config 14), 1 / RT y R (x j) (x i) * ψ x ^ 2
    simp only [fun x : Config 14 => RT_s y R (x j) (x i)] at b; /-> b : … ≤ ∫ (x : Config 14), 1 / RT y R (x i) (x j) * ψ x ^ 2 -/ linarith
  --> ⊢ ∀ p < tm y, ∀ q < tm y, ∀ r < tm y, ∀ s < tm y, … = ∑ i, ∑ j < i, (sW y p q r s * D i j p q r s + sW y p q r s * D j i p q r s)
  intro p hp q hq r hr s hs
  --> p : ℕ;  hp : p < tm y;  q : ℕ;  hq : q < tm y;  r : ℕ;  hr : r < tm y;  s : ℕ;  hs : s < tm y
  simp only [← mul_add, ← mul_sum]; congr 1
  --> ⊢ … = ∑ i, ∑ i_1 < i, (D i i_1 p q r s + D i_1 i p q r s)
  rw [sum_pairs_by_spin 7 fun i j => D i j p q r s]; refine sc fun a ha => sc fun b hb => ?_
  --> a : ℕ;  ha : a < 2;  b : ℕ;  hb : b < 2
  --> ⊢ m.Γ (so p a) (so q b) (so r a) (so s b) = ∑ i with spin 7 i = a, ∑ j with spin 7 j = b ∧ j ≠ i, D i j p q r s
  rw [G _ (o3 p hp a ha) _ (o3 q hq b hb) _ (o3 r hr a ha) _ (o3 s hs b hb)] <;> simp only [o1 _ a ha, o2 _ a ha, o1 _ b hb, o2 _ b hb, spinRdm₂, D]
end B
end
end

-- Module Pot
def Pot.Facts : Prop :=
  (∀ «n» : ℕ, «n» < Numerics.«nN» → (∀ «c» : ℕ, «c» < (5 : ℕ) → (∀ «i» : ℕ, «i» < (7200 : ℕ) → ((Numerics.«v0» «n» «c») ≤ ((Numerics.«vP» «n» «c» (Numerics.«mesh2» «i») (Numerics.«mesh2» («i» + (1 : ℕ))) (0 : ℕ)) + (∑ «k» ∈ Finset.range (4 : ℕ), (min (0 : ℝ) (Numerics.«vP» … (the rest restates the numerics in Lean)
section
noncomputable section
namespace B
open QM Finset Real Numerics
def Cn (n c : ℕ) : Space := pt (cx n c)
lemma Cn_Rn (n) {c} (h : c < 5) : Cn n c = Rn (tt n) c := by simp only [Cn, Rn, pt, cx, if_pos h]
lemma octree (F : Pot.Facts) {n w} (hn : n < nN) (hw : w < 3) (f : ℕ → ℝ → ℝ) (hf : ∀ c r R x, Cell r R x → ocell n w c r R ≤ f c x) (p : Space) :
    0 ≤ ocon n w + ∑ c ∈ range 6, f c ‖p - Cn n (ocen w c)‖ := by
  obtain ⟨a, b⟩ := F.2.2.1 n hn w hw
  --> a : oct n w 15 0 0 0 64 = 0;  b : 0 ≤ ocon n w + ∑ c ∈ range 6, ocell n w c 50 0
  by_cases hp : 64 ≤ ‖p‖
  --> hp : 64 ≤ ‖p‖
  · refine b.trans (add_le_add le_rfl (sl fun c hc => hf _ _ _ _ ⟨by norm_num, ?_, by norm_num⟩))
    --> c : ℕ;  hc : c < 6  ⊢ 50 ≤ ‖p - Cn n (ocen w c)‖
    have : ‖Cn n (ocen w c)‖ ≤ 14 := le_of_sq_le_sq (by rw [Cn, pt_n]; exact F.2.2.2.1 n hn (ocen w c) (by unfold ocen; split_ifs <;> omega)) (by norm_num)
    linarith [norm_sub_norm_le p (Cn n (ocen w c))]
  --> hp : ¬64 ≤ ‖p‖
  have q : ∀ k, |p k - 0| ≤ 64 := fun k => by rw [sub_zero]; /-> k : Fin 3  ⊢ |p.ofLp k| ≤ 64 -/ exact (PiLp.norm_apply_le p k).trans (not_le.1 hp).le
  suffices ∀ d x y z h, oct n w d x y z h = 0 → |p 0 - x| ≤ h → |p 1 - y| ≤ h → |p 2 - z| ≤ h → 0 ≤ ocon n w + ∑ c ∈ range 6, f c ‖p - Cn n (ocen w c)‖ from this _ _ _ _ _ a (q _) (q _) (q _)
  --> ⊢ ∀ (d : ℕ) (x y z h : ℝ), oct n w d x y z h = 0 → |p.ofLp 0 - x| ≤ h → |p.ofLp 1 - y| ≤ h → |p.ofLp 2 - z| ≤ h → …
  clear a; intro d; induction d with
  --> ⊢ ∀ (x y z h : ℝ), oct n w 0 x y z h = 0 → …
  | zero => intro x y z h e; rw [oct] at e; /-> x y z h : ℝ;  e : (if 0 = 0 then 1 else if 0 < obox n w x y z h then 0 else ∑ i ∈ range 2, ∑ j ∈ range 2, ∑ k ∈ range 2, oct n w (0 - 1) (x + (↑i - 0.5) * h) (y + (↑j - 0.5) * h) (z + (↑k - 0.5) * h) (h / 2)) = 0 -/ simp at e
  | succ d ih =>
    --> d : ℕ
    --> ih : ∀ (x y z h : ℝ), oct n w d x y z h = 0 → |p.ofLp 0 - x| ≤ h → |p.ofLp 1 - y| ≤ h → |p.ofLp 2 - z| ≤ h → 0 ≤ ocon n w + ∑ c ∈ range 6, f c ‖p - Cn n (ocen w c)‖
    --> ⊢ ∀ (x y z h : ℝ), oct n w (d + 1) x y z h = 0 → …
    intro x y z h e hx hy hz
    --> x y z h : ℝ;  e : oct n w (d + 1) x y z h = 0;  hx : |p.ofLp 0 - x| ≤ h;  hy : |p.ofLp 1 - y| ≤ h
    --> hz : |p.ofLp 2 - z| ≤ h
    rw [oct, if_neg (by omega)] at e; split_ifs at e with o
    --> o : 0 < obox n w x y z h;  e : 0 = 0
    · refine o.le.trans (add_le_add le_rfl (sl fun c _ => hf _ _ _ _ ?_))
      --> c : ℕ;  x✝ : c < 6
      --> ⊢ Cell (max 0 (√((x - cx n (ocen w c) 0) ^ 2 + (y - cx n (ocen w c) 1) ^ 2 + (z - cx n (ocen w c) 2) ^ 2) - 1.7321 * h)) (√((x - cx n (ocen w c) 0) ^ 2 + (y - cx n (ocen w c) 1) ^ 2 + (z - cx n (ocen w c) 2) ^ 2) + 1.7321 * h) ‖p - Cn n (ocen w c)‖
      have h0 := (abs_nonneg _).trans hx
      --> h0 : 0 ≤ h
      have s : ∀ {u : ℝ}, |u| ≤ h → u^2 ≤ h^2 := fun k => sq_le_sq' (abs_le.1 k).1 (abs_le.1 k).2
      have d1 : ‖p - !₂[x,y,z]‖ ≤ 1.7321*h := le_of_sq_le_sq (by rw [nsq]; simp; linarith [s hx, s hy, s hz, sq_nonneg h]) (by positivity)
      rw [show (x - cx n (ocen w c) 0)^2 + (y - cx n (ocen w c) 1)^2 + (z - cx n (ocen w c) 2)^2 = ‖!₂[x,y,z] - Cn n (ocen w c)‖^2 by simp [nsq, Cn, pt], sqrt_sq (norm_nonneg _)]
      --> ⊢ Cell (max 0 (‖!₂[x, y, z] - Cn n (ocen w c)‖ - 1.7321 * h)) (‖!₂[x, y, z] - Cn n (ocen w c)‖ + 1.7321 * h) ‖p - Cn n (ocen w c)‖
      have := abs_le.1 (abs_dist_sub_le p !₂[x,y,z] (Cn n (ocen w c))); simp only [dist_eq_norm] at this
      --> this : -‖p - !₂[x, y, z]‖ ≤ ‖p - Cn n (ocen w c)‖ - ‖!₂[x, y, z] - Cn n (ocen w c)‖ ∧ ‖p - Cn n (ocen w c)‖ - ‖!₂[x, y, z] - Cn n (ocen w c)‖ ≤ ‖p - !₂[x, y, z]‖
      exact ⟨le_max_left _ _, max_le (norm_nonneg _) (by linarith), fun _ => by linarith⟩
    --> o : ¬0 < obox n w x y z h
    --> e : ∑ i ∈ range 2, ∑ j ∈ range 2, ∑ k ∈ range 2, oct n w (d + 1 - 1) (x + (↑i - 0.5) * h) (y + (↑j - 0.5) * h) (z + (↑k - 0.5) * h) (h / 2) = 0
    have s : ∀ {u v : ℝ}, |u-v| ≤ h → ∃ i : ℕ, i < 2 ∧ |u - (v + (i-0.5)*h)| ≤ h/2 := fun {u v} k => by
      --> u v : ℝ;  k : |u - v| ≤ h  ⊢ ∃ i < 2, |u - (v + (↑i - 0.5) * h)| ≤ h / 2
      simp only [abs_le] at k ⊢; rcases le_total u v with l | l
      --> k : -h ≤ u - v ∧ u - v ≤ h;  l : u ≤ v
      --> ⊢ ∃ i < 2, -(h / 2) ≤ u - (v + (↑i - 0.5) * h) ∧ u - (v + (↑i - 0.5) * h) ≤ h / 2
      · use 0; /-> ⊢ 0 < 2 ∧ -(h / 2) ≤ u - (v + (↑0 - 0.5) * h) ∧ u - (v + (↑0 - 0.5) * h) ≤ h / 2 -/ refine ⟨by omega, ?_, ?_⟩ <;> push_cast <;> linarith
      --> k : -h ≤ u - v ∧ u - v ≤ h;  l : v ≤ u
      --> ⊢ ∃ i < 2, -(h / 2) ≤ u - (v + (↑i - 0.5) * h) ∧ u - (v + (↑i - 0.5) * h) ≤ h / 2
      · use 1; /-> ⊢ 1 < 2 ∧ -(h / 2) ≤ u - (v + (↑1 - 0.5) * h) ∧ u - (v + (↑1 - 0.5) * h) ≤ h / 2 -/ refine ⟨by omega, ?_, ?_⟩ <;> push_cast <;> linarith
    obtain ⟨i, i1, i2⟩ := s hx; obtain ⟨j, j1, j2⟩ := s hy; obtain ⟨k, k1, k2⟩ := s hz
    --> i : ℕ;  i1 : i < 2;  i2 : |p.ofLp 0 - (x + (↑i - 0.5) * h)| ≤ h / 2;  j : ℕ;  j1 : j < 2
    --> j2 : |p.ofLp 1 - (y + (↑j - 0.5) * h)| ≤ h / 2;  k : ℕ;  k1 : k < 2
    --> k2 : |p.ofLp 2 - (z + (↑k - 0.5) * h)| ≤ h / 2
    simp only [sum_eq_zero_iff, mem_range] at e
    --> e : ∀ i < 2, ∀ i_1 < 2, ∀ i_2 < 2, oct n w (d + 1 - 1) (x + (↑i - 0.5) * h) (y + (↑i_1 - 0.5) * h) (z + (↑i_2 - 0.5) * h) (h / 2) = 0
    exact ih _ _ _ _ (e i i1 j j1 k k1) i2 j2 k2
def vg (n i : ℕ) (x : Space) : ℝ := gs (ce (vk i)) (Cn n (vc i)) x
@[fun_prop] lemma vg_tr (n i) : Trial (vg n i) := gs_tr (ce_pos _)
def Vg (n : ℕ) (x : Space) : ℝ := ∑ i ∈ range nV, vw n i * vg n i x
@[fun_prop] lemma Vg_tr (n) : Trial (Vg n) := by unfold Vg; /-> ⊢ Trial fun x => ∑ i ∈ range nV, vw n i * vg n i x -/ fun_prop
lemma Vg_eq (F : Pot.Facts) (n x m) (h : 5 ≤ m) : Vg n x = ∑ c ∈ range m, ∑ i ∈ range nV, if vc i = c then vw n i * exp (-ce (vk i) * ‖x - Cn n c‖^2) else 0 := by
  rw [sum_comm]; refine sc fun i hi => ?_
  --> i : ℕ;  hi : i < nV
  --> ⊢ vw n i * vg n i x = ∑ x_1 ∈ range m, if vc i = x_1 then vw n i * rexp (-ce (vk i) * ‖x - Cn n x_1‖ ^ 2) else 0
  rw [sum_ite_eq, if_pos (mem_range.2 ((F.2.2.2.2.1 i hi).trans_le h))]; /-> ⊢ vw n i * vg n i x = vw n i * rexp (-ce (vk i) * ‖x - Cn n (vc i)‖ ^ 2) -/ rfl
lemma qe_pos (m i) : 0 < qe m i := one_div_pos.2 (add_pos (posi_pos _) (posi_pos _))
def Ref (n : ℕ) (x : Space) : ℝ := ∑ c ∈ range 5, ∑ m ∈ range 6, ∑ i ∈ range (m+1), qc n m c i * gs (qe m i) (Cn n c) x
@[fun_prop] lemma Ref_tr (n) : Trial (Ref n) := by unfold Ref; /-> ⊢ Trial fun x => ∑ c ∈ range 5, ∑ m ∈ range 6, ∑ i ∈ range (m + 1), qc n m c i * gs (qe m i) (Cn n c) x -/ fun_prop (disch := exact qe_pos _ _)
lemma off (n) : ∀ᵐ x : Space, ∀ c, 0 < ‖x - Cn n c‖ := ae_all_iff.2 fun c => (volume.ae_ne (Cn n c)).mono fun _ h => norm_sub_pos_iff.2 h
lemma hardy_sum (n w m) {u} (hu : Test u) : ∑ c ∈ range m, posi (hard w c) * ∫ x, 1/‖x - Cn n c‖^2 * u x^2 ≤ (∑ c ∈ range m, posi (hard w c)) * (4 * ∫ x, gradSq u x) := by
  rw [sum_mul]; /-> ⊢ … ≤ ∑ i ∈ range m, posi (hard w i) * (4 * ∫ (x : Space), gradSq u x) -/ exact sl fun c _ => mul_le_mul_of_nonneg_left (hardy hu _) (posi_pos _).le
lemma Vlow (F : Pot.Facts) {n} (hn : n < nN) {u} (hu : Test u) :
    (∑ c ∈ range 5, v0 n c) * (∫ x, u x^2) + (∫ x, Vg n x * u x^2) + par 0 * ∑ c ∈ range 5, Zn c * ∫ x, 1/‖x - Rn (tt n) c‖ * u x^2 ≤
    (∑ c ∈ range 5, posi (hard 0 c)) * (4 * ∫ x, gradSq u x) + ∫ x, Ref n x * u x^2 := by
  refine le_trans ?_ (add_le_add (hardy_sum n 0 5 hu) le_rfl)
  --> ⊢ … ≤ (∑ c ∈ range 5, posi (hard 0 c) * ∫ (x : Space), 1 / ‖x - Cn n c‖ ^ 2 * u x ^ 2) + ∫ (x : Space), Ref n x * u x ^ 2
  simp (disch := fun_prop) only [← integral_const_mul, ← integral_finsetSum, ← integral_add]
  --> ⊢ ∫ (a : Space), (∑ c ∈ range 5, v0 n c) * u a ^ 2 + Vg n a * u a ^ 2 + par 0 * ∑ i ∈ range 5, Zn i * (1 / ‖a - Rn (tt n) i‖ * u a ^ 2) ≤ ∫ (a : Space), ∑ i ∈ range 5, posi (hard 0 i) * (1 / ‖a - Cn n i‖ ^ 2 * u a ^ 2) + Ref n a * u a ^ 2
  refine integral_mono_ae (by fun_prop) (by fun_prop) ((off n).mono fun x hx => ?_)
  --> x : Space;  hx : ∀ (c : ℕ), 0 < ‖x - Cn n c‖  ⊢ (fun a => …) x ≤ (fun a => …) x
  simp only [← mul_assoc, ← sum_mul, ← add_mul]; refine mul_le_mul_of_nonneg_right ?_ (sq_nonneg _)
  --> ⊢ ∑ c ∈ range 5, v0 n c + Vg n x + par 0 * ∑ i ∈ range 5, Zn i * (1 / ‖x - Rn (tt n) i‖) ≤ ∑ i ∈ range 5, posi (hard 0 i) * (1 / ‖x - Cn n i‖ ^ 2) + Ref n x
  rw [Vg_eq F n x 5 le_rfl, Ref, mul_sum, ← sum_add_distrib, ← sum_add_distrib, ← sum_add_distrib]
  --> ⊢ ∑ x_1 ∈ range 5, ((v0 n x_1 + ∑ i ∈ range nV, if vc i = x_1 then vw n i * rexp (-ce (vk i) * ‖x - Cn n x_1‖ ^ 2) else 0) + par 0 * (Zn x_1 * (1 / ‖x - Rn (tt n) x_1‖))) ≤ ∑ x_1 ∈ range 5, (posi (hard 0 x_1) * (1 / ‖x - Cn n x_1‖ ^ 2) + ∑ m ∈ range 6, ∑ i ∈ range (m + 1), qc n m x_1 i * gs (qe m i) (Cn n x_1) x)
  refine sl fun c hc => ?_
  --> c : ℕ;  hc : c < 5
  --> ⊢ (v0 n c + ∑ i ∈ range nV, if vc i = c then vw n i * rexp (-ce (vk i) * ‖x - Cn n c‖ ^ 2) else 0) + par 0 * (Zn c * (1 / ‖x - Rn (tt n) c‖)) ≤ posi (hard 0 c) * (1 / ‖x - Cn n c‖ ^ 2) + ∑ m ∈ range 6, ∑ i ∈ range (m + 1), qc n m c i * gs (qe m i) (Cn n c) x
  have M : ∀ i, Minorant (mesh2 0) 4 (fun x => -if vc i = c then vw n i * exp (-ce (vk i) * x^2) else 0) fun r R k => if vc i = c then qm_below_gaussian (-vw n i) (ce (vk i)) 4 r R k else 0 := fun i => by
    --> i : ℕ
    --> ⊢ Minorant (mesh2 0) 4 (fun x => -if vc i = c then vw n i * rexp (-ce (vk i) * x ^ 2) else 0) fun r R k => if vc i = c then qm_below_gaussian (-vw n i) (ce (vk i)) 4 r R k else 0
    by_cases h : vc i = c <;> simp only [h, if_true, if_false]
    --> h : vc i = c  ⊢ Minorant (mesh2 0) 4 (fun x => -(vw n i * rexp (-ce (vk i) * x ^ 2))) fun r R k => …
    · simp only [← neg_mul]; /-> ⊢ Minorant (mesh2 0) 4 (fun x => -vw n i * rexp (-ce (vk i) * x ^ 2)) … -/ exact minorant_gaussian _ (ce_pos _).le
    --> h : ¬vc i = c  ⊢ Minorant (mesh2 0) 4 (fun x => -0) fun r R k => 0
    simp [Minorant]
  have := (((minorant_poles (posi (hard 0 c)) (-(par 0 * Zn c)) (.inl (posi_pos _))).add (.sum (J := 6) fun m _ => .sum (J := m+1) fun i _ => minorant_gaussian (qc n m c i) (qe_pos m i).le)).add (.sum (J := nV) fun i _ => M i)).le (g := mesh2) (m := 7200) (F.1 n hn c hc) (by omega) (by simp [mesh2]) (hx c) (by simp [mesh2]) (.inl (by simp [mesh2]))
  --> this : v0 n c ≤ posi (hard 0 c) / ‖x - Cn n c‖ ^ 2 + -(par 0 * Zn c) / ‖x - Cn n c‖ + ∑ j ∈ range 6, ∑ j_1 ∈ range (j + 1), qc n j c j_1 * rexp (-qe j j_1 * ‖x - Cn n c‖ ^ 2) + ∑ j ∈ range nV, -if vc j = c then vw n j * rexp (-ce (vk j) * ‖x - Cn n c‖ ^ 2) else 0
  simp only [sum_neg_distrib] at this; simp only [gs, ← Cn_Rn n hc]; /-> this : v0 n c ≤ … + -∑ x_1 ∈ range nV, if vc x_1 = c then vw n x_1 * rexp (-ce (vk x_1) * ‖x - Cn n c‖ ^ 2) else 0  ⊢ … + par 0 * (Zn c * (1 / ‖x - Cn n c‖)) ≤ … + ∑ m ∈ range 6, ∑ i ∈ range (m + 1), qc n m c i * rexp (-qe m i * ‖x - Cn n c‖ ^ 2) -/ linear_combination this
lemma base_test (B : Base.Facts) (F : Pot.Facts) {n} (hn : n < nN) {u} (hu : Test u) :
    0 ≤ par 1 * Tk u u + (∫ x, (par 2 + Vg n x) * u x^2) + ∑ c ∈ range 6, bA (bty c) * 6 * bL (bty c) * ∑ k ∈ range (tm (bty c + dim 1)), (∫ x, tf (bty c + dim 1) (Cn n c) k x * u x)^2 := by
  have a := sl (n := 6) fun c hc => base_atom B (y := bty c) (by unfold bty; omega) (Cn n c) hu
  --> a : ∑ i ∈ range 6, ∫ (x : Space), Vb (bty i) ‖x - Cn n i‖ * u x ^ 2 ≤ ∑ i ∈ range 6, ((bA (bty i) * ∫ (x : Space), gs (2 * bB (bty i)) (Cn n i) x * gradSq u x) / 2 + bA (bty i) * 6 * bL (bty i) * ∑ k ∈ range (tm (bty i + dim 1)), (∫ (x : Space), tf (bty i + dim 1) (Cn n i) k x * u x) ^ 2)
  rw [sum_add_distrib, ← sum_div] at a
  --> a : … ≤ (∑ i ∈ range 6, bA (bty i) * …) / 2 + ∑ x ∈ range 6, bA (bty x) * 6 * bL (bty x) * ∑ k ∈ range (tm (bty x + dim 1)), (∫ (x_1 : Space), tf (bty x + dim 1) (Cn n x) k x_1 * u x_1) ^ 2
  have b0 : ∀ y, 0 < 2 * bB y := fun _ => mul_pos two_pos (posi_pos _)
  have b : ∑ c ∈ range 6, bA (bty c) * ∫ x, gs (2 * bB (bty c)) (Cn n c) x * gradSq u x ≤ ocon n 1 * ∫ x, gradSq u x := by
    simp only [← integral_const_mul]; rw [← integral_finsetSum _ (by intros; /-> a✝ : i✝ ∈ range 6  ⊢ Integrable (fun a => bA (bty i✝) * (gs (2 * bB (bty i✝)) (Cn n i✝) a * gradSq u a)) volume -/ fun_prop (disch := exact b0 _))]
    --> ⊢ ∫ (a : Space), ∑ i ∈ range 6, bA (bty i) * (gs (2 * bB (bty i)) (Cn n i) a * gradSq u a) ≤ ∫ (a : Space), ocon n 1 * gradSq u a
    refine integral_mono (by fun_prop (disch := exact b0 _)) (by fun_prop) fun x => ?_
    --> x : Space
    --> ⊢ ∑ i ∈ range 6, bA (bty i) * (gs (2 * bB (bty i)) (Cn n i) x * gradSq u x) ≤ ocon n 1 * gradSq u x
    simp only [← mul_assoc, ← sum_mul]; refine mul_le_mul_of_nonneg_right ?_ (by unfold gradSq; /-> ⊢ 0 ≤ ∑ k, pd (unit k) u x ^ 2 -/ positivity)
    --> ⊢ ∑ i ∈ range 6, bA (bty i) * gs (2 * bB (bty i)) (Cn n i) x ≤ ocon n 1
    have := octree F hn (w := 1) (by omega) (fun c r => -bA (bty c) * exp (-(2 * bB (bty c)) * r^2)) (fun c r R x h => by simp only [ocell]; exact glow_le h _ (b0 _).le) x
    --> this : 0 ≤ ocon n 1 + ∑ c ∈ range 6, -bA (bty c) * rexp (-(2 * bB (bty c)) * ‖x - Cn n (ocen 1 c)‖ ^ 2)
    simpa [ocen, gs] using this
  have c : 0 ≤ ∫ x, ((par 2 + Vg n x) * u x^2 + ∑ c ∈ range 6, Vb (bty c) ‖x - Cn n c‖ * u x^2 + ∑ c ∈ range 6, posi (hard 1 c) * (1/‖x - Cn n c‖^2 * u x^2)) := by
    refine integral_nonneg_of_ae ((off n).mono fun x hx => ?_)
    --> x : Space;  hx : ∀ (c : ℕ), 0 < ‖x - Cn n c‖  ⊢ 0 x ≤ (fun x => …) x
    simp only [← mul_assoc, ← sum_mul, ← add_mul]; refine mul_nonneg ?_ (sq_nonneg _)
    --> ⊢ 0 ≤ par 2 + Vg n x + ∑ i ∈ range 6, Vb (bty i) ‖x - Cn n i‖ + ∑ i ∈ range 6, posi (hard 1 i) * (1 / ‖x - Cn n i‖ ^ 2)
    refine (octree F hn (w := 2) (by omega) (fun c r => ∑ i ∈ range 7, bp n c i * exp (-ce (bk i) * r^2)) (fun c r R x h => by simp only [ocell]; exact sl fun i _ => glow_le h _ (ce_pos _).le) x).trans ?_
    --> ⊢ ocon n 2 + ∑ c ∈ range 6, ∑ i ∈ range 7, bp n c i * rexp (-ce (bk i) * ‖x - Cn n (ocen 2 c)‖ ^ 2) ≤ …
    rw [Vg_eq F n x 6 (by omega), show ocon n 2 = par 2 + ∑ c ∈ range 6, bc n c by simp [ocon]]
    --> ⊢ par 2 + ∑ c ∈ range 6, bc n c + … ≤ (par 2 + ∑ c ∈ range 6, ∑ i ∈ range nV, if vc i = c then vw n i * rexp (-ce (vk i) * ‖x - Cn n c‖ ^ 2) else 0) + … + …
    simp only [show ∀ c, ocen 2 c = c by simp [ocen], add_assoc, ← sum_add_distrib]
    --> ⊢ par 2 + ∑ x_1 ∈ range 6, (bc n x_1 + ∑ x_2 ∈ range 7, bp n x_1 x_2 * rexp (-ce (bk x_2) * ‖x - Cn n x_1‖ ^ 2)) ≤ par 2 + ∑ x_1 ∈ range 6, ((∑ i ∈ range nV, if vc i = x_1 then vw n i * rexp (-ce (vk i) * ‖x - Cn n x_1‖ ^ 2) else 0) + (Vb (bty x_1) ‖x - Cn n x_1‖ + posi (hard 1 x_1) * (1 / ‖x - Cn n x_1‖ ^ 2)))
    refine add_le_add le_rfl (sl fun c hc => ?_)
    --> c : ℕ;  hc : c < 6
    --> ⊢ bc n c + ∑ x_1 ∈ range 7, bp n c x_1 * rexp (-ce (bk x_1) * ‖x - Cn n c‖ ^ 2) ≤ (∑ i ∈ range nV, if vc i = c then vw n i * rexp (-ce (vk i) * ‖x - Cn n c‖ ^ 2) else 0) + (Vb (bty c) ‖x - Cn n c‖ + posi (hard 1 c) * (1 / ‖x - Cn n c‖ ^ 2))
    have s0 := hx c; generalize ‖x - Cn n c‖ = s at *
    --> s : ℝ;  s0 : 0 < s
    --> ⊢ bc n c + ∑ x ∈ range 7, bp n c x * rexp (-ce (bk x) * s ^ 2) ≤ (∑ i ∈ range nV, if vc i = c then vw n i * rexp (-ce (vk i) * s ^ 2) else 0) + (Vb (bty c) s + posi (hard 1 c) * (1 / s ^ 2))
    obtain ⟨i, hi, C⟩ := cover mesh3 8999 (by simp [mesh3]) (by simp [mesh3]) (fun i => by unfold mesh3; split_ifs <;> positivity) s0.le
    --> i : ℕ;  hi : i < 8999 + 1;  C : Cell (mesh3 i) (mesh3 (i + 1)) s
    have H := F.2.1 n hn c hc i hi
    --> H : bc n c ≤ bchk n c (mesh3 i) (mesh3 (i + 1))
    generalize mesh3 i = r at *; generalize mesh3 (i+1) = R at *
    --> r R : ℝ;  C : Cell r R s;  H : bc n c ≤ bchk n c r R
    have := H.trans (add_le_add (add_le_add (add_le_add (b := posi (hard 1 c) * (1/s^2) + bA (bty c) * bZ (bty c) * (exp (-(2 * bB (bty c)) * s^2) / s)) (by
      --> ⊢ (if r < R then posi (hard 1 c) * (1 / R ^ 2) + bA (bty c) * bZ (bty c) * (rexp (-(2 * bB (bty c)) * R ^ 2) / R) else 0) ≤ posi (hard 1 c) * (1 / s ^ 2) + bA (bty c) * bZ (bty c) * (rexp (-(2 * bB (bty c)) * s ^ 2) / s)
      have := posi_pos (hard 1 c); have : 0 < bA (bty c) := posi_pos _; have : 0 < bZ (bty c) := posi_pos _; have := b0 (bty c)
      --> this : 0 < 2 * bB (bty c)
      split_ifs with k
      --> k : r < R
      --> ⊢ posi (hard 1 c) * (1 / R ^ 2) + bA (bty c) * bZ (bty c) * (rexp (-(2 * bB (bty c)) * R ^ 2) / R) ≤ posi (hard 1 c) * (1 / s ^ 2) + bA (bty c) * bZ (bty c) * (rexp (-(2 * bB (bty c)) * s ^ 2) / s)
      · have := C.2.2 k; simp only [neg_mul]; /-> this : s ≤ R  ⊢ posi (hard 1 c) * (1 / R ^ 2) + bA (bty c) * bZ (bty c) * (rexp (-(2 * bB (bty c) * R ^ 2)) / R) ≤ posi (hard 1 c) * (1 / s ^ 2) + bA (bty c) * bZ (bty c) * (rexp (-(2 * bB (bty c) * s ^ 2)) / s) -/ gcongr
      --> k : ¬r < R
      --> ⊢ 0 ≤ posi (hard 1 c) * (1 / s ^ 2) + bA (bty c) * bZ (bty c) * (rexp (-(2 * bB (bty c)) * s ^ 2) / s)
      positivity) (glow_le C _ (b0 _).le)) (sl (g := fun i => if vc i = c then vw n i * exp (-ce (vk i) * s^2) else 0) fun i _ => by
        --> hi : i✝ < 8999 + 1;  x✝ : i < nV  ⊢ (if vc i = c then glow (vw n i) (ce (vk i)) r R else 0) ≤ …
        split_ifs; exacts [glow_le C _ (ce_pos _).le, le_rfl])) (sl fun i _ => glow_le C _ (ce_pos _).le))
    --> this : bc n c ≤ (posi (hard 1 c) * (1 / s ^ 2) + bA (bty c) * bZ (bty c) * (rexp (-(2 * bB (bty c)) * s ^ 2) / s) + -(bA (bty c) * bK (bty c)) * rexp (-(2 * bB (bty c)) * s ^ 2) + ∑ i ∈ range nV, if vc i = c then vw n i * rexp (-ce (vk i) * s ^ 2) else 0) + ∑ i ∈ range 7, -bp n c i * rexp (-ce (bk i) * s ^ 2)
    simp only [Vb, neg_mul, sum_neg_distrib] at this ⊢; linarith
  have W : ∀ w : Space → ℝ, Weight w → Integrable fun z => w z * u z^2 := by intros; fun_prop
  have I := fun c (_ : c ∈ range 6) => W _ (Vb_w (bty c) (Cn n c))
  --> I : ∀ c ∈ range 6, Integrable (fun z => Vb (bty c) ‖z - Cn n c‖ * u z ^ 2) volume
  rw [integral_add (Integrable.fun_add (by fun_prop) (integrable_finsetSum _ I)) (by fun_prop), integral_add (by fun_prop) (integrable_finsetSum _ I), integral_finsetSum _ I, integral_finsetSum _ (by intros; fun_prop)] at c
  --> c : 0 ≤ ∫ (a : Space), (par 2 + Vg n a) * u a ^ 2 ∂volume + ∑ i ∈ range 6, ∫ (a : Space), Vb (bty i) ‖a - Cn n i‖ * u a ^ 2 ∂volume + ∑ i ∈ range 6, ∫ (a : Space), posi (hard 1 i) * (1 / ‖a - Cn n i‖ ^ 2 * u a ^ 2) ∂volume
  simp only [integral_const_mul] at c
  --> c : 0 ≤ … + ∑ x ∈ range 6, posi (hard 1 x) * ∫ (a : Space), 1 / ‖a - Cn n x‖ ^ 2 * u a ^ 2 ∂volume
  rw [show ocon n 1 = par 1 - 8 * ∑ c ∈ range 6, posi (hard 1 c) by simp [ocon]] at b
  --> b : … ≤ (par 1 - 8 * ∑ c ∈ range 6, posi (hard 1 c)) * ∫ (x : Space), gradSq u x
  rw [Tk_self hu.trial]; /-> ⊢ 0 ≤ (par 1 * ((∫ (x : Space), gradSq u x) / 2) + …) + … -/ linarith [hardy_sum n 1 6 hu]
lemma base_trial (B : Base.Facts) (F : Pot.Facts) {n} (hn : n < nN) {u} (hu : Trial u) :
    0 ≤ par 1 * Tk u u + (∫ x, (par 2 + Vg n x) * (u x * u x)) + ∑ c ∈ range 6, bA (bty c) * 6 * bL (bty c) * ∑ k ∈ range (tm (bty c + dim 1)), (∫ x, tf (bty c + dim 1) (Cn n c) k x * u x)^2 := by
  obtain ⟨f, h⟩ := hu.exists_approximates
  --> f : ℕ → Space → ℝ;  h : Approximates f u
  refine ge_of_tendsto' ((((h.tendsto_form₁ h (v := fun _ => 0) (by fun_prop)).const_mul _).add ((h.value.mul h.value).integral_mul (by fun_prop))).add
    (tendsto_finsetSum _ fun c _ => (tendsto_finsetSum _ fun k _ => (h.value.integral_mul (tf_tr _ _ _).weight).pow 2).const_mul _)) fun i => ?_
  --> i : ℕ
  --> ⊢ 0 ≤ (par 1 * form₁ (fun x => 0) (f i) (f i) + ∫ (x : Space), (par 2 + Vg n x) * (f i x * f i x)) + ∑ c ∈ range 6, bA (bty c) * 6 * bL (bty c) * ∑ c_1 ∈ range (tm (bty c + dim 1)), (∫ (x : Space), tf (bty c + dim 1) (Cn n c) c_1 x * f i x) ^ 2
  simpa only [pow_two, Tk] using base_test B F hn (h.test i)
lemma ons (n) (x : Config 14) : ∑ i, Ref n (x i) - onsE n + 0.00091 ≤ ∑ i, ∑ j ∈ Iio i, Kf ‖x i - x j‖ := by
  have K := posKernel_cloud_overlap (X := Space × ℝ) (·.1) (s := fun p => posi p.2) fun _ => posi_pos _
  --> K : PosKernel fun x y => rexp (-‖x.1 - y.1‖ ^ 2 / (posi x.2 + posi y.2)) / √(posi x.2 + posi y.2) ^ 3
  have h := sl (n := 6) fun m _ => mul_le_mul_of_nonneg_left (K.onsager (fun i => (x i, ksD m)) (range 5 ×ˢ range (m+1)) (fun a => rq n m a.1 a.2) fun a => (Cn n a.1, swD m a.2)) (posi_pos (kwD m)).le
  refine le_of_eq_of_le ?_ (h.trans_eq ?_)
  · simp only [Ref, onsE, sum_comm (s := range 5) (t := range 6)]
    rw [sum_comm, sub_add_eq_sub_sub, sub_add_cancel, ← sum_sub_distrib]; refine sc fun m _ => ?_
    --> m : ℕ;  x✝ : m < 6  ⊢ (long)
    have : ∀ c i y, qc n m c i * gs (qe m i) (Cn n c) y = posi (kwD m) * (rq n m c i * cld (ks m + sw m i) (‖y - Cn n c‖^2)) := fun c i y => by
      --> c i : ℕ;  y : Space
      --> ⊢ qc n m c i * gs (qe m i) (Cn n c) y = posi (kwD m) * (rq n m c i * cld (ks m + sw m i) (‖y - Cn n c‖ ^ 2))
      rw [qc, gs, qe, cld, show ∀ a b : ℝ, -(1/a)*b = -b/a by intros; ring]; /-> ⊢ posi (kwD m) * rq n m c i / √(ks m + sw m i) ^ 3 * rexp (-‖y - Cn n c‖ ^ 2 / (ks m + sw m i)) = posi (kwD m) * (rq n m c i * (rexp (-‖y - Cn n c‖ ^ 2 / (ks m + sw m i)) / √(ks m + sw m i) ^ 3)) -/ ring
    simp only [this, ← mul_sum]; simp only [sum_product, sum_sub_distrib, qE, Cn, pt_d, cld, ks, sw, sub_self, norm_zero, zero_pow two_ne_zero, sum_const, card_univ, Fintype.card_fin, nsmul_eq_mul]; push_cast; ring
  --> ⊢ ∑ i ∈ range 6, posi (kwD i) * ∑ i_1, ∑ j < i_1, rexp (-‖(x i_1, ksD i).1 - (x j, ksD i).1‖ ^ 2 / (posi (x i_1, ksD i).2 + posi (x j, ksD i).2)) / √(posi (x i_1, ksD i).2 + posi (x j, ksD i).2) ^ 3 = ∑ i, ∑ j < i, Kf ‖x i - x j‖
  simp only [mul_sum, sum_comm (s := range 6)]; /-> ⊢ ∑ x_1, ∑ y < x_1, ∑ x_2 ∈ range 6, posi (kwD x_2) * (rexp (-‖x x_1 - x y‖ ^ 2 / (posi (ksD x_2) + posi (ksD x_2))) / √(posi (ksD x_2) + posi (ksD x_2)) ^ 3) = ∑ i, ∑ j < i, Kf ‖x i - x j‖ -/ rfl
lemma vee_low (F0 : Rint.Facts) (F1 : Loc.Facts) (F2 : Pt.Facts) (F : Pot.Facts) {n} (hn : n < nN) (hy : ∀ b < 4, gty n (6+b) < nL) {ψ} (h : St ψ) :
    ∑ i, (∫ x, Ref n (x i) * ψ x^2) - onsE n + ∑ b ∈ range 4, (sE (gty n (6+b)) + ∑ p ∈ range (tm (gty n (6+b))), ∑ q ∈ range (tm (gty n (6+b))), sU (gty n (6+b)) p q * ∑ i, rdm₁ ψ i (tf (gty n (6+b)) (Cn n (6+b)) p) (tf (gty n (6+b)) (Cn n (6+b)) q)) ≤ Vee ψ := by
  have hR := fun r h => (RK F2 (x := r) h).1
  --> hR : ∀ (r : ℝ), 0 ≤ r → 1e-3 ≤ Rf r
  refine (add_le_add le_rfl (sl fun b hb => local_bound F0 F1 hR (hy b hb) _ h)).trans ?_
  --> ⊢ … + ∑ i ∈ range 4, ∑ i_1, ∑ j < i_1, ∫ (x : Config 14), 1 / RT (gty n (6 + i)) (Cn n (6 + i)) (x i_1) (x j) * ψ x ^ 2 ≤ Vee ψ
  have T := h.1
  --> T : Test ψ
  let w := fun b (i j : Fin 14) (x : Config 14) => 1 / RT (gty n (6+b)) (Cn n (6+b)) (x i) (x j)
  have W : ∀ b i j, Weight (w b i j) := fun b i j => RT_int hR _ _ i j
  have P : ∀ i j (x : Config 14), x i ≠ x j → Kf ‖x i - x j‖ + ∑ b ∈ range 4, w b i j x ≤ 1/‖x i - x j‖ + 0.00001 := by
    intro i j x ne
    --> i j : Fin 14;  x : Config 14;  ne : x i ≠ x j
    refine le_trans (add_le_add le_rfl ?_) ((RK F2 (norm_nonneg _)).2 (norm_sub_pos_iff.2 ne))
    --> ⊢ ∑ b ∈ range 4, w b i j x ≤ 1 / Rf ‖x i - x j‖
    simp only [w, RT, ← one_div_mul_one_div, ← mul_sum]
    --> ⊢ 1 / Rf ‖x i - x j‖ * ∑ i_1 ∈ range 4, 1 / thf (gty n (6 + i_1)) (‖x i + x j - (Cn n (6 + i_1) + Cn n (6 + i_1))‖ ^ 2 / 4) ≤ 1 / Rf ‖x i - x j‖
    refine mul_le_of_le_one_right (one_div_nonneg.2 (by linarith [hR _ (norm_nonneg (x i - x j))])) ?_
    --> ⊢ ∑ i_1 ∈ range 4, 1 / thf (gty n (6 + i_1)) (‖x i + x j - (Cn n (6 + i_1) + Cn n (6 + i_1))‖ ^ 2 / 4) ≤ 1
    have := octree F hn (w := 0) (by omega) (fun c r => if c < 4 then -(1 / thf (gty n (6+c)) (r^2)) else 0) (fun c r R x h => by
      --> ne : x✝ i ≠ x✝ j;  c : ℕ;  r R x : ℝ;  h : Cell r R x
      --> ⊢ ocell n 0 c r R ≤ if c < 4 then -(1 / thf (gty n (6 + c)) (x ^ 2)) else 0
      simp only [ocell, if_true]; split_ifs; swap; /-> h✝ : ¬c < 4  ⊢ 0 ≤ 0 -/ rfl
      --> h✝ : c < 4  ⊢ -(1 / thf (gty n (6 + c)) (r ^ 2)) ≤ -(1 / thf (gty n (6 + c)) (x ^ 2))
      refine neg_le_neg (one_div_le_one_div_of_le (thf_pos _ _) ?_)
      --> ⊢ thf (gty n (6 + c)) (r ^ 2) ≤ thf (gty n (6 + c)) (x ^ 2)
      have := posi_pos (thp (gty n (6+c)) 1); have := posi_pos (thp (gty n (6+c)) 2); obtain ⟨_, _, _⟩ := h
      --> h : St ψ;  this✝ : 0 < posi (thp (gty n (6 + c)) 1);  this : 0 < posi (thp (gty n (6 + c)) 2)
      --> left✝¹ : 0 ≤ r;  left✝ : r ≤ x;  right✝ : r < R → x ≤ R
      unfold thf; gcongr; exact sub_nonneg.2 (one_le_exp (by positivity))) ((1/2:ℝ) • (x i + x j))
    --> this : 0 ≤ ocon n 0 + ∑ c ∈ range 6, if c < 4 then -(1 / thf (gty n (6 + c)) (‖(1 / 2) • (x i + x j) - Cn n (ocen 0 c)‖ ^ 2)) else 0
    have e : ∀ R : Space, ‖x i + x j - (R+R)‖^2/4 = ‖(1/2:ℝ) • (x i + x j) - R‖^2 := fun R => by simp [nsq]; /-> R : Space  ⊢ (((x i).ofLp 0 + (x j).ofLp 0 - (R.ofLp 0 + R.ofLp 0)) ^ 2 + ((x i).ofLp 1 + (x j).ofLp 1 - (R.ofLp 1 + R.ofLp 1)) ^ 2 + ((x i).ofLp 2 + (x j).ofLp 2 - (R.ofLp 2 + R.ofLp 2)) ^ 2) / 4 = (2⁻¹ * (x i).ofLp 0 + 2⁻¹ * (x j).ofLp 0 - R.ofLp 0) ^ 2 + (2⁻¹ * (x i).ofLp 1 + 2⁻¹ * (x j).ofLp 1 - R.ofLp 1) ^ 2 + (2⁻¹ * (x i).ofLp 2 + 2⁻¹ * (x j).ofLp 2 - R.ofLp 2) ^ 2 -/ ring
    simp only [e]; generalize (1/2:ℝ) • (x i + x j) = p at *
    --> p : Space
    --> this : 0 ≤ ocon n 0 + ∑ c ∈ range 6, if c < 4 then -(1 / thf (gty n (6 + c)) (‖p - Cn n (ocen 0 c)‖ ^ 2)) else 0
    --> e : ∀ (R : Space), ‖x i + x j - (R + R)‖ ^ 2 / 4 = ‖p - R‖ ^ 2
    --> ⊢ ∑ x ∈ range 4, 1 / thf (gty n (6 + x)) (‖p - Cn n (6 + x)‖ ^ 2) ≤ 1
    simp [sum_range_succ, ocen, ocon] at this ⊢; /-> this : 0 ≤ 1 + (-(thf (gty n 6) (‖p - Cn n 6‖ ^ 2))⁻¹ + -(thf (gty n 7) (‖p - Cn n 7‖ ^ 2))⁻¹ + -(thf (gty n 8) (‖p - Cn n 8‖ ^ 2))⁻¹ + -(thf (gty n 9) (‖p - Cn n 9‖ ^ 2))⁻¹)  ⊢ (thf (gty n 6) (‖p - Cn n 6‖ ^ 2))⁻¹ + (thf (gty n 7) (‖p - Cn n 7‖ ^ 2))⁻¹ + (thf (gty n 8) (‖p - Cn n 8‖ ^ 2))⁻¹ + (thf (gty n 9) (‖p - Cn n 9‖ ^ 2))⁻¹ ≤ 1 -/ linarith
  show _ + ∑ b ∈ range 4, ∑ i, ∑ j ∈ Iio i, ∫ x, w b i j x * ψ x^2 ≤ _
  --> ⊢ … + ∑ b ∈ range 4, ∑ i, ∑ j < i, ∫ (x : Config 14), w b i j x * ψ x ^ 2 ≤ Vee ψ
  clear_value w
  have : ∫ x, (∑ i, Ref n (x i) * ψ x^2 - onsE n * ψ x^2 + ∑ b ∈ range 4, ∑ i, ∑ j ∈ Iio i, w b i j x * ψ x^2) ≤ ∫ x, ∑ i, ∑ j ∈ Iio i, 1/‖x i - x j‖ * ψ x^2 := by
    refine integral_mono_ae (by fun_prop) (by fun_prop) (ae_distinct.mono fun x hx => ?_)
    --> x : Config 14;  hx : ∀ (i j : Fin 14), i ≠ j → x i ≠ x j  ⊢ (fun x => …) x ≤ (fun x => …) x
    simp only [← sum_mul, ← sub_mul, ← add_mul]; refine mul_le_mul_of_nonneg_right ?_ (sq_nonneg _)
    --> ⊢ ∑ i, Ref n (x i) - onsE n + ∑ i ∈ range 4, ∑ i_1, ∑ i_2 < i_1, w i i_1 i_2 x ≤ ∑ i, ∑ i_1 < i, 1 / ‖x i - x i_1‖
    have a := sum_le_sum fun i (_ : i ∈ univ) => sum_le_sum fun j (hj : j ∈ Iio i) => P i j x (hx i j (mem_Iio.1 hj).ne')
    --> a : ∑ i, ∑ i_1 < i, (Kf ‖x i - x i_1‖ + ∑ b ∈ range 4, w b i i_1 x) ≤ ∑ i, ∑ i_1 < i, (1 / ‖x i - x i_1‖ + 1e-5)
    have b : ∑ i : Fin 14, ∑ j ∈ Iio i, (0.00001:ℝ) = 0.00091 := by simp only [sum_const, ← sum_smul, show ∑ i : Fin 14, #(Iio i) = 91 by decide]; /-> ⊢ 91 • 1e-5 = 91e-5 -/ norm_num
    simp only [sum_add_distrib, b] at a; simp only [sum_comm (s := range 4)]; /-> a : ∑ x_1, ∑ x_2 < x_1, Kf ‖x x_1 - x x_2‖ + ∑ x_1, ∑ x_2 < x_1, ∑ b ∈ range 4, w b x_1 x_2 x ≤ ∑ x_1, ∑ x_2 < x_1, 1 / ‖x x_1 - x x_2‖ + 91e-5  ⊢ ∑ i, Ref n (x i) - onsE n + ∑ x_1, ∑ y < x_1, ∑ x_2 ∈ range 4, w x_2 x_1 y x ≤ ∑ i, ∑ i_1 < i, 1 / ‖x i - x i_1‖ -/ linarith [ons n x]
  simpa (disch := fun_prop) only [integral_add, integral_sub, integral_finsetSum, integral_const_mul, h.2.2, mul_one, Vee] using this
end B
end
end

-- Module Gram
section
noncomputable section
namespace B
open QM Finset Real Numerics
def rg (n r : ℕ) (x : Space) : ℝ := gs (re n r) (pt (rx n r)) x
def rl (n r : ℕ) (x : Space) : ℝ := Lg (al r) (be r) (re n r) (pt (rx n r)) x
lemma re_pos (n r) : 0 < re n r := ce_pos _
@[fun_prop] lemma rg_tr (n r) : Trial (rg n r) := gs_tr (ce_pos _)
@[fun_prop] lemma rl_tr (n r) : Trial (rl n r) := Lg_tr (ce_pos _)
lemma gS_eq (n r s) : ∫ x, rg n r x * rg n s x = gS n r s := by simp only [rg, gs_ov (add_pos (re_pos _ _) (re_pos _ _)), pt_d]; /-> ⊢ ovl (re n r) (re n s) (∑ k ∈ range 3, (rx n r k - rx n s k) ^ 2) = gS n r s -/ rfl
lemma gL_eq (n r s) : ∫ x, rl n r x * rg n s x = gL n r s := by simp only [rg, rl, Lg_gs (re_pos _ _) (re_pos _ _), pt_d]; /-> ⊢ (al r * kfac (re n r * re n s / (re n r + re n s)) (∑ k ∈ range 3, (rx n r k - rx n s k) ^ 2) + be r) * ovl (re n r) (re n s) (∑ k ∈ range 3, (rx n r k - rx n s k) ^ 2) = gL n r s -/ rfl
lemma gLL_eq (n r s) : ∫ x, rl n r x * rl n s x = gLL n r s := by simp only [rl, Lg_Lg (re_pos _ _) (re_pos _ _), pt_d]; rfl
lemma Vrg (n s) {f} (hf : Trial f) : ∫ x, f x * (Vg n x * rg n s x) = ∑ i ∈ range nV, lK n s i * ∫ x, f x * gs (ce (vk i) + re n s) (pt (lP n s i)) x := by
  have p := fun i => add_pos (ce_pos (vk i)) (re_pos n s)
  --> p : ∀ (i : ℕ), 0 < ce (vk i) + re n s
  simp only [mul_comm (f _)]; rw [← ilin _ _ _ _ (by intros; /-> ⊢ Integrable (fun x => gs (ce (vk i✝) + re n s) (pt (lP n s i✝)) x * f x) volume -/ fun_prop (disch := exact p _))]
  --> ⊢ ∫ (x : Space), Vg n x * rg n s x * f x = ∫ (x : Space), (∑ i ∈ range nV, lK n s i * …) * f x
  congr 1; ext x; congr 1; simp only [Vg, sum_mul, mul_assoc, vg, rg, gs_mul (p _), Cn, pc_pt, pt_d, lK]; /-> x : Space  ⊢ ∑ x_1 ∈ range nV, vw n x_1 * (rexp (-(ce (vk x_1) * re n s / (ce (vk x_1) + re n s)) * ∑ k ∈ range 3, (cx n (vc x_1) k - rx n s k) ^ 2) * gs (ce (vk x_1) + re n s) (pt fun k => (ce (vk x_1) * cx n (vc x_1) k + re n s * rx n s k) / (ce (vk x_1) + re n s)) x) = ∑ i ∈ range nV, vw n i * (rexp (-(ce (vk i) * re n s / (ce (vk i) + re n s)) * ∑ k ∈ range 3, (cx n (vc i) k - rx n s k) ^ 2) * …) -/ rfl
lemma gV_eq (n r s) : ∫ x, rg n r x * (Vg n x * rg n s x) = gV n r s := by
  rw [Vrg _ _ (rg_tr _ _)]; simp only [rg, gs_ov (add_pos (re_pos _ _) (add_pos (ce_pos _) (re_pos _ _))), pt_d]; /-> ⊢ ∑ x ∈ range nV, lK n s x * ovl (re n r) (ce (vk x) + re n s) (∑ k ∈ range 3, (rx n r k - lP n s x k) ^ 2) = gV n r s -/ rfl
lemma FZ : nF ≤ nZ := Nat.le_add_right _ _
lemma gLV_eq (n r s) : ∫ x, rl n r x * (Vg n x * rg n s x) = gLV n r s := by
  rw [Vrg _ _ (rl_tr _ _)]; refine sc fun i _ => ?_
  --> i : ℕ;  x✝ : i < nV
  --> ⊢ lK n s i * ∫ (x : Space), rl n r x * gs (ce (vk i) + re n s) (pt (lP n s i)) x = have x := rx n r 0 - lP n s i 0; have y := rx n r 1 - lP n s i 1; have z := rx n r 2 - lP n s i 2; have d := lM (rk n r) (rk n s) i * (x * x + y * y + z * z); have w := lK n s i * lF (rk n r) (rk n s) i * rexp d; if r < nZ then (be r - al r * lM (rk n r) (rk n s) i * (3 + d + d)) * w else -w
  simp only [rl, Lg_gs (re_pos _ _) (add_pos (ce_pos _) (re_pos _ _)), pt_d]
  simp only [sum_range_succ, sum_range_zero, zero_add, pow_two, ovl, lM, lF, re, kfac]
  split_ifs with h; /-> h : r < nZ  ⊢ (long) -/ ring
  --> h : ¬r < nZ  ⊢ (long)
  have : ¬ r < nF := by have := FZ; /-> this : nF ≤ nZ -/ omega
  simp only [al, be, h, this, if_false]; ring
def wt (n i j : ℕ) : ℝ := if keep i j = 0 then 0 else two i j * vw n i * vw n j
def WW (n : ℕ) (x : Space) : ℝ := q0 n + ∑ i ∈ range nV, ∑ j ∈ range (i+1), wt n i j * (vg n i x * vg n j x)
@[fun_prop] lemma WW_t (n) : Tempered (WW n) := by unfold WW; /-> ⊢ Tempered fun x => q0 n + ∑ i ∈ range nV, ∑ j ∈ range (i + 1), wt n i j * (vg n i x * vg n j x) -/ fun_prop
lemma WW_ge (n x) : Vg n x^2 ≤ WW n x := by
  rw [pow_two, Vg, sum_mul_sum, tri _ _ fun _ _ => mul_comm _ _, WW, q0]; simp only [← sum_add_distrib]
  --> ⊢ ∑ i ∈ range nV, ∑ j ∈ range (i + 1), two i j * (vw n i * vg n i x * (vw n j * vg n j x)) ≤ ∑ x_1 ∈ range nV, ∑ x_2 ∈ range (x_1 + 1), ((if keep x_1 x_2 = 0 then |two x_1 x_2 * vw n x_1 * vw n x_2| * rexp (-(ce (vk x_1) * ce (vk x_2) / (ce (vk x_1) + ce (vk x_2))) * vd n x_1 x_2) else 0) + wt n x_1 x_2 * (vg n x_1 x * vg n x_2 x))
  refine sl fun i _ => sl fun j _ => ?_
  --> i : ℕ;  x✝¹ : i < nV;  j : ℕ;  x✝ : j < i + 1
  --> ⊢ … ≤ (if keep i j = 0 then |two i j * vw n i * vw n j| * rexp (-(ce (vk i) * ce (vk j) / (ce (vk i) + ce (vk j))) * vd n i j) else 0) + wt n i j * (vg n i x * vg n j x)
  unfold wt; split_ifs; swap; /-> h✝ : ¬keep i j = 0  ⊢ two i j * (vw n i * vg n i x * (vw n j * vg n j x)) ≤ 0 + two i j * vw n i * vw n j * (vg n i x * vg n j x) -/ linarith
  --> h✝ : keep i j = 0  ⊢ … ≤ … + 0 * (vg n i x * vg n j x)
  have p := add_pos (ce_pos (vk i)) (ce_pos (vk j))
  --> p : 0 < ce (vk i) + ce (vk j)
  rw [zero_mul, add_zero]
  --> ⊢ two i j * (vw n i * vg n i x * (vw n j * vg n j x)) ≤ |two i j * vw n i * vw n j| * rexp (-(ce (vk i) * ce (vk j) / (ce (vk i) + ce (vk j))) * vd n i j)
  refine le_of_eq_of_le (b := two i j * vw n i * vw n j * (vg n i x * vg n j x)) (by ring) (mul_le_mul (le_abs_self _) ?_ (mul_pos (gs_pos _ _ _) (gs_pos _ _ _)).le (abs_nonneg _))
  --> ⊢ vg n i x * vg n j x ≤ rexp (-(ce (vk i) * ce (vk j) / (ce (vk i) + ce (vk j))) * vd n i j)
  simp only [vg, gs_mul p, Cn, pt_d]; /-> ⊢ rexp (… * ∑ k ∈ range 3, (cx n (vc i) k - cx n (vc j) k) ^ 2) * gs (ce (vk i) + ce (vk j)) (productCentre (ce (vk i)) (pt (cx n (vc i))) (ce (vk j)) (pt (cx n (vc j)))) x ≤ rexp (-(ce (vk i) * ce (vk j) / (ce (vk i) + ce (vk j))) * vd n i j) -/ exact mul_le_of_le_one_right (exp_pos _).le (gs_le p.le _ _)
lemma gVV_eq (n r s) : ∫ x, WW n x * (rg n r x * rg n s x) = gVV n r s := by
  have p := add_pos (ce_pos (rk n r)) (ce_pos (rk n s))
  --> p : 0 < ce (rk n r) + ce (rk n s)
  simp only [rg, re, gs_mul p, mul_left_comm (WW _ _), integral_const_mul, pt_d, pc_pt]
  --> ⊢ rexp (-(ce (rk n r) * ce (rk n s) / (ce (rk n r) + ce (rk n s))) * ∑ k ∈ range 3, (rx n r k - rx n s k) ^ 2) * ∫ (a : Space), WW n a * gs (ce (rk n r) + ce (rk n s)) (pt fun k => (ce (rk n r) * rx n r k + ce (rk n s) * rx n s k) / (ce (rk n r) + ce (rk n s))) a = gVV n r s
  refine congrArg _ ?_
  have : ∀ g, Trial g → ∫ x, WW n x * g x = q0 n * (∫ x, g x) + ∑ i ∈ range nV, ∑ j ∈ range (i+1), wt n i j * ∫ x, vg n i x * vg n j x * g x := fun g hg => by
    --> g : Space → ℝ;  hg : Trial g
    --> ⊢ ∫ (x : Space), WW n x * g x = (q0 n * ∫ (x : Space), g x) + ∑ i ∈ range nV, ∑ j ∈ range (i + 1), wt n i j * ∫ (x : Space), vg n i x * vg n j x * g x
    simp (disch := fun_prop) only [WW, add_mul, sum_mul, mul_assoc, integral_add, integral_finsetSum, integral_const_mul]
  rw [this _ (gs_tr p), gs_int p]; refine congrArg _ (sc fun i _ => sc fun j hj => ?_)
  --> i : ℕ;  x✝ : i < nV;  j : ℕ;  hj : j < i + 1  ⊢ (long)
  simp only [vg, gs_three p (ce_pos _) (ce_pos _), Cn, pt_d, wt, qW, qU, vd, show ¬ i < j by omega, false_or]
  split_ifs; exact zero_mul _; /-> h✝ : ¬keep i j = 0  ⊢ (long) -/ simp only [mul_assoc]
def mk (p : Prop) [Decidable p] : ℝ := if p then 1 else 0
def rho (n r : ℕ) (x : Space) : ℝ := rl n r x + mk (r < nF) * (Vg n x * rg n r x)
@[fun_prop] lemma rho_tr (n r) : Trial (rho n r) := by unfold rho; /-> ⊢ Trial fun x => rl n r x + mk (r < nF) * (Vg n x * rg n r x) -/ fun_prop
lemma gR_eq (n r s) : gR n r s = (∫ x, rho n r x * rho n s x) + mk (r < nF) * (∫ x, (WW n x - Vg n x^2) * (rg n r x * rg n s x)) * mk (s < nF) := by
  have : gR n r s = gLL n r s + mk (s < nF) * gLV n r s + mk (r < nF) * gLV n s r + mk (r < nF) * mk (s < nF) * gVV n r s := by
    by_cases a : r < nF <;> by_cases b : s < nF <;> simp [gR, mk, a, b]
  rw [this]
  --> ⊢ gLL n r s + mk (s < nF) * gLV n r s + mk (r < nF) * gLV n s r + mk (r < nF) * mk (s < nF) * gVV n r s = …
  simp (disch := fun_prop) only [← gLL_eq, ← gLV_eq, ← gVV_eq, ← integral_const_mul, ← integral_mul_const, ← integral_add]
  --> ⊢ ∫ (a : Space), rl n r a * rl n s a + mk (s < nF) * (rl n r a * (Vg n a * rg n s a)) + mk (r < nF) * (rl n s a * (Vg n a * rg n r a)) + mk (r < nF) * mk (s < nF) * (WW n a * (rg n r a * rg n s a)) = ∫ (a : Space), rho n r a * rho n s a + mk (r < nF) * ((WW n a - Vg n a ^ 2) * (rg n r a * rg n s a)) * mk (s < nF)
  congr 1; ext x; unfold rho; /-> x : Space  ⊢ rl n r x * rl n s x + mk (s < nF) * (rl n r x * (Vg n x * rg n s x)) + mk (r < nF) * (rl n s x * (Vg n x * rg n r x)) + mk (r < nF) * mk (s < nF) * (WW n x * (rg n r x * rg n s x)) = (rl n r x + mk (r < nF) * (Vg n x * rg n r x)) * (rl n s x + mk (s < nF) * (Vg n x * rg n s x)) + mk (r < nF) * ((WW n x - Vg n x ^ 2) * (rg n r x * rg n s x)) * mk (s < nF) -/ ring
def af (τ : ℝ) (V f g : Space → ℝ) : ℝ := τ * Tk f g + ∫ x, V x * (f x * g x)
lemma af_comm (τ V f g) : af τ V f g = af τ V g f := by simp only [af, Tk, form₁, mul_comm]
def cmb (n : ℕ) (c : ℕ → ℝ) (x : Space) : ℝ := ∑ r ∈ range nR, c r * rg n r x
@[fun_prop] lemma cmb_tr (n c) : Trial (cmb n c) := by unfold cmb; /-> ⊢ Trial fun x => ∑ r ∈ range nR, c r * rg n r x -/ fun_prop
lemma af_tan (τ) {V u} (hV : Weight V) (hu : Trial u) (n c) : af τ V (fun x => u x - cmb n c x) (fun x => u x - cmb n c x) =
    af τ V u u - 2 * ∑ r ∈ range nR, c r * af τ V (rg n r) u + quad nR (fun r s => af τ V (rg n r) (rg n s)) c := by
  have L : ∀ w, Trial w → af τ V (fun x => u x - cmb n c x) w = af τ V u w - ∑ r ∈ range nR, c r * af τ V (rg n r) w := fun w hw => by
    --> w : Space → ℝ;  hw : Trial w
    --> ⊢ af τ V (fun x => u x - cmb n c x) w = af τ V u w - ∑ r ∈ range nR, c r * af τ V (rg n r) w
    have a : Tk (fun x => u x - cmb n c x) w = Tk u w - ∑ r ∈ range nR, c r * Tk (rg n r) w := by
      unfold Tk; rw [← form₁_sum (by fun_prop) _ _ (fun _ _ => rg_tr _ _) hw, eq_sub_iff_add_eq, ← form₁_add (by fun_prop) (by fun_prop) (by fun_prop) hw]; /-> ⊢ form₁ (fun x => 0) (fun x => u x - cmb n c x + ∑ i ∈ range nR, c i * rg n i x) w = form₁ (fun x => 0) u w -/ simp [cmb]
    rw [af, a]
    --> ⊢ τ * (Tk u w - ∑ r ∈ range nR, c r * Tk (rg n r) w) + ∫ (x : Space), V x * ((u x - cmb n c x) * w x) = …
    simp (disch := fun_prop) only [af, cmb, sub_mul, mul_sub, sum_mul, mul_sum, mul_assoc, mul_left_comm (V _) (c _), mul_left_comm τ, integral_sub, integral_finsetSum, integral_const_mul, mul_add, sum_add_distrib]; /-> ⊢ τ * Tk u w - ∑ x ∈ range nR, c x * (τ * Tk (rg n x) w) + ((∫ (a : Space), V a * (u a * w a)) - ∑ x ∈ range nR, c x * ∫ (a : Space), V a * (rg n x a * w a)) = (τ * Tk u w + ∫ (x : Space), V x * (u x * w x)) - (∑ x ∈ range nR, c x * (τ * Tk (rg n x) w) + ∑ x ∈ range nR, c x * ∫ (x_1 : Space), V x_1 * (rg n x x_1 * w x_1)) -/ ring
  rw [L _ (by fun_prop), af_comm τ V u, L u hu, quad, nest, sum_congr rfl fun r _ => congrArg (c r * ·) ((af_comm τ V (rg n r) (fun x => u x - cmb n c x)).trans (L _ (rg_tr n r)))]
  --> ⊢ af τ V u u - … - ∑ r ∈ range nR, c r * (af τ V u (rg n r) - ∑ r_1 ∈ range nR, c r_1 * af τ V (rg n r_1) (rg n r)) = af τ V u u - 2 * ∑ r ∈ range nR, c r * af τ V (rg n r) u + ∑ i ∈ range nR, c i * ∑ j ∈ range nR, c j * af τ V (rg n i) (rg n j)
  simp only [mul_sub, sum_sub_distrib, af_comm τ V]; /-> ⊢ af τ V u u - ∑ x ∈ range nR, c x * af τ V u (rg n x) - (∑ x ∈ range nR, c x * af τ V u (rg n x) - ∑ x ∈ range nR, c x * ∑ x_1 ∈ range nR, c x_1 * af τ V (rg n x) (rg n x_1)) = af τ V u u - 2 * ∑ x ∈ range nR, c x * af τ V u (rg n x) + … -/ ring
lemma af_rl (n r) {u} (hu : Trial u) {V} (hV : Weight V) : af (al r) V (rg n r) u = ∫ x, (rl n r x + (V x - be r) * rg n r x) * u x := by
  have := Lg_tr (α := 1) (β := 0) (A := pt (rx n r)) (re_pos n r)
  --> this : Trial (Lg 1 0 (re n r) (pt (rx n r)))
  rw [af, show Tk (rg n r) u = _ from Tk_gs (re_pos n r) _ hu, ← integral_const_mul, ← integral_add (by fun_prop (disch := exact re_pos _ _)) (by fun_prop)]
  --> ⊢ ∫ (a : Space), al r * (Lg 1 0 (re n r) (pt (rx n r)) a * u a) + V a * (rg n r a * u a) = …
  congr 1; ext x; simp only [rl, rg, Lg]; /-> x : Space  ⊢ al r * ((1 * kfac (re n r) (‖x - pt (rx n r)‖ ^ 2) + 0) * gs (re n r) (pt (rx n r)) x * u x) + V x * (gs (re n r) (pt (rx n r)) x * u x) = ((al r * kfac (re n r) (‖x - pt (rx n r)‖ ^ 2) + be r) * gs (re n r) (pt (rx n r)) x + (V x - be r) * gs (re n r) (pt (rx n r)) x) * u x -/ ring
lemma goerisch (h3 : 0 ≤ par 3) (n) (c : ℕ → ℝ) {u} (hu : Trial u) :
    af (par 1) (fun x => par 2 + Vg n x) (fun x => u x - cmb n (fun r => c r * mk (r < nF)) x) (fun x => u x - cmb n (fun r => c r * mk (r < nF)) x)
    + 2 * ∑ r ∈ range nR, c r * mk (nZ ≤ r) * (∫ x, rg n r x * u x) - ∑ r ∈ range nR, c r * ∑ s ∈ range (r+1), gG n r s * c s ≤
    af (par 1) (fun x => par 2 + Vg n x) u u + par 3 * Tk u u + posi (par 4) * ∫ x, u x^2 := by
  have k0 := posi_pos (par 4)
  --> k0 : 0 < posi (par 4)
  have fz := FZ
  --> fz : nF ≤ nZ
  have A : ∀ r < nF, ∀ u, Trial u → af (par 1) (fun x => par 2 + Vg n x) (rg n r) u = ∫ x, rho n r x * u x := fun r h u hu => by
    --> hu✝ : Trial u✝;  r : ℕ;  h : r < nF
    --> ⊢ af (par 1) (fun x => par 2 + Vg n x) (rg n r) u = ∫ (x : Space), rho n r x * u x
    simpa [al, be, h, rho, mk] using af_rl n r hu (V := fun x => par 2 + Vg n x) (by fun_prop)
  have B : ∀ r, nF ≤ r ∧ r < nZ → ∀ u, Trial u → af (par 3) (fun _ => 0) (rg n r) u = ∫ x, rl n r x * u x := fun r h u hu => by
    --> hu✝ : Trial u✝;  r : ℕ;  h : nF ≤ r ∧ r < nZ
    --> ⊢ af (par 3) (fun x => 0) (rg n r) u = ∫ (x : Space), rl n r x * u x
    simpa [al, be, h.2, h.1.not_gt] using af_rl n r hu (V := fun _ => 0) (by fun_prop)
  --> B : ∀ (r : ℕ), nF ≤ r ∧ r < nZ → ∀ (u : Space → ℝ), Trial u → af (par 3) (fun x => 0) (rg n r) u = ∫ (x : Space), rl n r x * u x
  have eA : ∀ r s, gA n r s = mk (r < nF) * af (par 1) (fun x => par 2 + Vg n x) (rg n r) (rg n s) * mk (s < nF) := fun r s => by
    --> r s : ℕ
    --> ⊢ gA n r s = mk (r < nF) * af (par 1) (fun x => par 2 + Vg n x) (rg n r) (rg n s) * mk (s < nF)
    by_cases a : r < nF <;> by_cases b : s < nF <;> simp [gA, mk, a, b]
    --> a : r < nF;  b : s < nF
    --> ⊢ gL n r s + gV n r s = af (par 1) (fun x => par 2 + Vg n x) (rg n r) (rg n s)
    rw [A r a _ (rg_tr _ _), ← gL_eq, ← gV_eq, ← integral_add (by fun_prop) (by fun_prop)]; congr 1; ext x; rw [rho, mk, if_pos a]; /-> x : Space  ⊢ rl n r x * rg n s x + rg n r x * (Vg n x * rg n s x) = (rl n r x + 1 * (Vg n x * rg n r x)) * rg n s x -/ ring
  have eB : ∀ r s, gB n r s = mk (nF ≤ r ∧ r < nZ) * af (par 3) (fun _ => 0) (rg n r) (rg n s) * mk (nF ≤ s ∧ s < nZ) := fun r s => by
    --> r s : ℕ
    --> ⊢ gB n r s = mk (nF ≤ r ∧ r < nZ) * af (par 3) (fun x => 0) (rg n r) (rg n s) * mk (nF ≤ s ∧ s < nZ)
    by_cases a : nF ≤ r ∧ r < nZ <;> by_cases b : nF ≤ s ∧ s < nZ <;> simp only [gB, mk, a, b] <;> simp
    --> a : nF ≤ r ∧ r < nZ;  b : nF ≤ s ∧ s < nZ  ⊢ gL n r s = af (par 3) (fun x => 0) (rg n r) (rg n s)
    rw [B r a _ (rg_tr _ _), gL_eq]
  --> eB : ∀ (r s : ℕ), gB n r s = mk (nF ≤ r ∧ r < nZ) * af (par 3) (fun x => 0) (rg n r) (rg n s) * mk (nF ≤ s ∧ s < nZ)
  have t2 := af_tan (par 3) (V := fun _ => 0) (by fun_prop) hu n fun r => c r * mk (nF ≤ r ∧ r < nZ)
  --> t2 : (af (par 3) (fun x => 0) (fun x => u x - cmb n (fun r => c r * mk (nF ≤ r ∧ r < nZ)) x) fun x => u x - cmb n (fun r => c r * mk (nF ≤ r ∧ r < nZ)) x) = af (par 3) (fun x => 0) u u - 2 * ∑ r ∈ range nR, c r * mk (nF ≤ r ∧ r < nZ) * af (par 3) (fun x => 0) (rg n r) u + quad nR (fun r s => af (par 3) (fun x => 0) (rg n r) (rg n s)) fun r => c r * mk (nF ≤ r ∧ r < nZ)
  have z : ∀ f, af (par 3) (fun _ => 0) f f = par 3 * Tk f f := by simp [af]
  --> z : ∀ (f : Space → ℝ), af (par 3) (fun x => 0) f f = par 3 * Tk f f
  rw [z, z u, Tk_self (by fun_prop)] at t2
  --> t2 : par 3 * ((∫ (x : Space), gradSq … x) / 2) = par 3 * Tk u u - … + …
  replace t2 := le_of_le_of_eq (a := 0) (by unfold gradSq; positivity) t2
  --> t2 : 0 ≤ par 3 * Tk u u - 2 * ∑ r ∈ range nR, c r * mk (nF ≤ r ∧ r < nZ) * af (par 3) (fun x => 0) (rg n r) u + quad nR (fun r s => af (par 3) (fun x => 0) (rg n r) (rg n s)) fun r => c r * mk (nF ≤ r ∧ r < nZ)
  have t3 : ∀ p : Space → ℝ, Trial p → 0 ≤ (∫ x, p x * p x) / posi (par 4) + 2 * (∫ x, p x * u x) + posi (par 4) * ∫ x, u x^2 := fun p hp => by
    --> p : Space → ℝ;  hp : Trial p
    --> ⊢ 0 ≤ ((∫ (x : Space), p x * p x) / posi (par 4) + 2 * ∫ (x : Space), p x * u x) + …
    simp (disch := fun_prop) only [← integral_const_mul, ← integral_div, ← integral_add]
    --> ⊢ 0 ≤ ∫ (a : Space), p a * p a / posi (par 4) + 2 * (p a * u a) + posi (par 4) * u a ^ 2
    exact integral_nonneg fun x => le_of_le_of_eq (by positivity : (0:ℝ) ≤ (p x + posi (par 4) * u x)^2 / posi (par 4)) (by field_simp; /-> x : Space  ⊢ (p x + posi (par 4) * u x) ^ 2 = p x * (p x + posi (par 4) * u x * 2) + posi (par 4) ^ 2 * u x ^ 2 -/ ring)
  specialize t3 (fun x => ∑ r ∈ range nR, c r * rho n r x) (by fun_prop)
  --> t3 : 0 ≤ ((∫ (x : Space), (∑ r ∈ range nR, c r * rho n r x) * ∑ r ∈ range nR, c r * rho n r x) / posi (par 4) + 2 * ∫ (x : Space), (∑ r ∈ range nR, c r * rho n r x) * u x) + …
  rw [integral_sum_mul_sum _ _ _ _ (by intros; fun_prop), ilin _ _ _ _ (by intros; fun_prop)] at t3
  --> t3 : 0 ≤ ((∑ i ∈ range nR, ∑ j ∈ range nR, (c i * ∫ (x : Space), rho n i x * rho n j x) * c j) / posi (par 4) + 2 * ∑ i ∈ range nR, c i * ∫ (x : Space), rho n i x * u x) + …
  have t4 := div_nonneg (psd_moments (μ := volume) (n := nR) (f := rg n) (fun x => sub_nonneg.2 (WW_ge n x)) (by intros; fun_prop) fun r => c r * mk (r < nF)) k0.le
  --> t4 : 0 ≤ (∑ i ∈ range nR, ∑ j ∈ range nR, c i * mk (i < nF) * (fun i j => ∫ (x : Space), (WW n x - Vg n x ^ 2) * (rg n i x * rg n j x)) i j * (c j * mk (j < nF))) / posi (par 4)
  have Q : ∑ r ∈ range nR, c r * ∑ s ∈ range (r+1), gG n r s * c s = ∑ r ∈ range nR, ∑ s ∈ range nR, c r * (gR n r s / posi (par 4) + gA n r s + gB n r s) * c s := by
    rw [tri]
    --> ⊢ … = ∑ i ∈ range nR, ∑ j ∈ range (i + 1), two i j * (c i * (gR n i j / posi (par 4) + gA n i j + gB n i j) * c j)
    · refine sc fun r _ => ?_; rw [mul_sum]; refine sc fun s h => ?_; rw [gG, if_neg (by omega)]; /-> r : ℕ;  x✝ : r < nR;  s : ℕ;  h : s < r + 1  ⊢ c r * (two r s * (gR n r s / posi (par 4) + gA n r s + gB n r s) * c s) = two r s * (c r * (gR n r s / posi (par 4) + gA n r s + gB n r s) * c s) -/ ring
    --> ⊢ ∀ (i j : ℕ), c i * (gR n i j / posi (par 4) + gA n i j + gB n i j) * c j = c j * (gR n j i / posi (par 4) + gA n j i + gB n j i) * c i
    intro r s; simp only [gR_eq, eA, eB, af_comm _ _ (rg n s), mul_comm (rho n s _), mul_comm (rg n s _)]; /-> r s : ℕ  ⊢ (long) -/ ring
  rw [af_tan _ (by fun_prop) hu, Q]
  have L : ∑ r ∈ range nR, c r * (∫ x, rho n r x * u x) = ∑ r ∈ range nR, (c r * mk (r < nF) * af (par 1) (fun x => par 2 + Vg n x) (rg n r) u + c r * mk (nF ≤ r ∧ r < nZ) * af (par 3) (fun _ => 0) (rg n r) u - c r * mk (nZ ≤ r) * ∫ x, rg n r x * u x) := sc fun r _ => by
    --> r : ℕ;  x✝ : r < nR
    --> ⊢ c r * ∫ (x : Space), rho n r x * u x = c r * mk (r < nF) * af (par 1) (fun x => par 2 + Vg n x) (rg n r) u + c r * mk (nF ≤ r ∧ r < nZ) * af (par 3) (fun x => 0) (rg n r) u - …
    by_cases a : r < nF
    --> a : r < nF
    · simp [mk, a, a.not_ge, (a.trans_le fz).not_ge, A r a u hu]
    --> a : ¬r < nF
    by_cases b : r < nZ
    --> b : r < nZ
    · simp [mk, a, not_lt.1 a, b, b.not_ge, B r ⟨not_lt.1 a, b⟩ u hu, rho]
    --> b : ¬r < nZ
    simp [mk, a, b, not_lt.1 b, rho, rl, Lg, al, be, rg, integral_neg]
  --> L : ∑ r ∈ range nR, c r * ∫ (x : Space), rho n r x * u x = ∑ r ∈ range nR, (c r * mk (r < nF) * af (par 1) (fun x => par 2 + Vg n x) (rg n r) u + c r * mk (nF ≤ r ∧ r < nZ) * af (par 3) (fun x => 0) (rg n r) u - c r * mk (nZ ≤ r) * ∫ (x : Space), rg n r x * u x)
  --> ⊢ (long)
  rw [sum_sub_distrib, sum_add_distrib] at L
  --> L : … = ∑ x ∈ range nR, c x * mk (x < nF) * af (par 1) (fun x => par 2 + Vg n x) (rg n x) u + ∑ x ∈ range nR, c x * mk (nF ≤ x ∧ x < nZ) * af (par 3) (fun x => 0) (rg n x) u - ∑ x ∈ range nR, c x * mk (nZ ≤ x) * ∫ (x_1 : Space), rg n x x_1 * u x_1
  --> ⊢ (long)
  simp only [gR_eq, eA, eB, show ∀ a b c d e f g : ℝ, a * ((b+c)/d+e+f) * g = a*b*g/d+a*c*g/d+a*e*g+a*f*g by intros; ring, sum_add_distrib, ← sum_div]
  simp only [quad, mul_assoc, mul_comm (mk _) (c _)] at t2 t3 t4 L ⊢
  --> t2 : 0 ≤ par 3 * Tk u u - 2 * ∑ x ∈ range nR, c x * (mk (nF ≤ x ∧ x < nZ) * af (par 3) (fun x => 0) (rg n x) u) + ∑ x ∈ range nR, ∑ x_1 ∈ range nR, c x * (mk (nF ≤ x ∧ x < nZ) * (af (par 3) (fun x => 0) (rg n x) (rg n x_1) * (c x_1 * mk (nF ≤ x_1 ∧ x_1 < nZ))))
  --> t3 : 0 ≤ ((∑ x ∈ range nR, ∑ x_1 ∈ range nR, c x * ((∫ (x_2 : Space), rho n x x_2 * rho n x_1 x_2) * c x_1)) / posi (par 4) + …) + …
  --> t4 : 0 ≤ (∑ x ∈ range nR, ∑ x_1 ∈ range nR, c x * (mk (x < nF) * ((∫ (x_2 : Space), (WW n x_2 - Vg n x_2 ^ 2) * (rg n x x_2 * rg n x_1 x_2)) * (c x_1 * mk (x_1 < nF))))) / posi (par 4)
  --> L : … = ∑ x ∈ range nR, c x * (mk (x < nF) * …) + ∑ x ∈ range nR, c x * (mk (nF ≤ x ∧ x < nZ) * af (par 3) (fun x => 0) (rg n x) u) - ∑ x ∈ range nR, c x * (mk (nZ ≤ x) * ∫ (x_1 : Space), rg n x x_1 * u x_1)
  --> ⊢ (long)
  linarith
end B
end
end

-- Module Warp
section
noncomputable section
namespace B
open QM Finset Real
def nv : Fin 3 → ℝ := ![-(2.417/5.371), -((2.286-3.138*(2.417/5.371))/4.468), 1]
def ell : Space →L[ℝ] ℝ := ∑ k, nv k • EuclideanSpace.proj k
lemma ell_ap (x : Space) : ell x = ∑ k, nv k * x k := by simp [ell]
lemma ell_unit (k) : ell (unit k) = nv k := by simp [ell_ap, unit]
lemma nv2 : nv 2 = 1 := rfl
lemma nv_sq : ∑ k, nv k ^ 2 ≤ 1.241 := by simp [Fin.sum_univ_three, nv]; /-> ⊢ (2.417 / 5.371) ^ 2 + ((2.286 - 3.138 * (2.417 / 5.371)) / 4.468) ^ 2 + 1 ≤ 1.241 -/ norm_num
lemma nv_cs (v : Fin 3 → ℝ) : (∑ k, nv k * v k)^2 ≤ 1.241 * ∑ k, v k ^ 2 :=
  (sum_mul_sq_le_sq_mul_sq _ _ _).trans (by gcongr; /-> ⊢ ∑ i, nv i ^ 2 ≤ 1.241 -/ exact nv_sq)
def Phi (p : ℝ → ℝ) (x : Space) : Space := x + p (ell x) • unit 2
lemma ell_Phi (p x) : ell (Phi p x) = ell x + p (ell x) := by simp [Phi, ell_unit, nv2]
def DP (a : ℝ) : Space →L[ℝ] Space := .id ℝ _ + (a • ell).smulRight (unit 2)
lemma DP_det (a) : (DP a).det = 1 + a := by
  rw [ContinuousLinearMap.det, ← LinearMap.det_toMatrix (EuclideanSpace.basisFun (Fin 3) ℝ).toBasis, Matrix.det_fin_three]
  simp [LinearMap.toMatrix_apply, DP, unit, ell_ap, nv2]
lemma dPhi {N} {p p' : ℝ → ℝ} (h : ∀ s, HasDerivAt p (p' s) s) (x : Config N) :
    HasFDerivAt (fun (x : Config N) i => Phi p (x i))
      (ContinuousLinearMap.pi fun i => (DP (p' (ell (x i)))).comp (.proj i)) x := by
  refine hasFDerivAt_pi.2 fun i => ?_
  --> i : Fin N
  --> ⊢ HasFDerivAt (fun x => Phi p (x i)) (DP (p' (ell (x i))) ∘SL ContinuousLinearMap.proj i) x
  have : HasFDerivAt (Phi p) (DP (p' (ell (x i)))) (x i) :=
    (hasFDerivAt_id _).add (((h _).comp_hasFDerivAt _ ell.hasFDerivAt).smul_const _)
  exact HasFDerivAt.comp (f := fun x : Config N => x i) x this (hasFDerivAt_apply i x)

lemma warp0 {N up} {p p' p'' : ℝ → ℝ} (sp : ContDiff ℝ (⊤:ℕ∞) p) (sp' : ContDiff ℝ (⊤:ℕ∞) p')
    (h1 : ∀ s, HasDerivAt p (p' s) s) (h2 : ∀ s, HasDerivAt p' (p'' s) s) (hJ : ∀ s, 0 < 1 + p' s)
    {C} (hC : ∀ s, |p s| ≤ C) {ψ : Config N → ℝ} (hψ : Test ψ) (hP : Pauli up ψ) :
    ∃ χ : Config N → ℝ, Test χ ∧ Pauli up χ ∧
      (∀ V : Config N → ℝ, ∫ x, V x * χ x ^ 2 = ∫ x : Config N, V (fun i => Phi p (x i)) * ψ x ^ 2) ∧
      ∀ i, ∫ x, gradSqOf i χ x = ∫ x, ∑ k, (pd (unitOf i k) ψ x - nv k *
        (p' (ell (x i)) * pd (unitOf i 2) ψ x / (1 + p' (ell (x i))) +
          (p'' (ell (x i)) * ψ x / 2) / (1 + p' (ell (x i)))^2))^2 := by
  have hd : ∀ s, HasDerivAt (fun s => s + p s) (1 + p' s) s := fun s => (hasDerivAt_id s).add (h1 s)
  have cp := sp.continuous
  --> cp : Continuous p
  have sur : Function.Surjective fun s => s + p s := fun y =>
    mem_range_of_exists_le_of_exists_ge (by fun_prop) ⟨y - C, by linarith [abs_le.1 (hC (y-C))]⟩
      ⟨y + C, by linarith [abs_le.1 (hC (y+C))]⟩
  obtain ⟨τ, sτ, t1, t2⟩ : ∃ τ : ℝ → ℝ, ContDiff ℝ (⊤:ℕ∞) τ ∧ (∀ s, τ (s + p s) = s) ∧ ∀ s, τ s + p (τ s) = s := by
    let e := ((strictMono_of_hasDerivAt_pos hd hJ).orderIsoOfSurjective _ sur).toHomeomorph
    exact ⟨e.symm, e.contDiff_symm_deriv (fun s => (hJ s).ne') hd (contDiff_id.add sp), e.symm_apply_apply, e.apply_symm_apply⟩
  have dτ : ∀ s, HasDerivAt τ (1 + p' (τ s))⁻¹ s := fun s =>
    (hd _).of_local_left_inverse sτ.continuous.continuousAt (hJ _).ne' (.of_forall t2)
  let m := fun s => -p (τ s)
  have i1 : ∀ x, Phi m (Phi p x) = x := fun x => by rw [Phi, ell_Phi]; /-> x : Space  ⊢ Phi p x + m (ell x + p (ell x)) • unit 2 = x -/ simp [m, t1, Phi]
  have i2 : ∀ x, Phi p (Phi m x) = x := fun x => by
    --> x : Space  ⊢ Phi p (Phi m x) = x
    rw [Phi, ell_Phi, show ell x + m (ell x) = τ (ell x) by simp only [m]; linarith [t2 (ell x)]]; /-> ⊢ Phi m x + p (τ (ell x)) • unit 2 = x -/ simp [m, Phi]
  let q := fun s => -log (1 + p' (τ s)) / 2
  have sq : ContDiff ℝ (⊤:ℕ∞) q := ((contDiff_const.add (sp'.comp sτ)).log fun s => (hJ _).ne').neg.div_const _
  have sm : ContDiff ℝ (⊤:ℕ∞) (Phi m) := by unfold Phi m; /-> ⊢ ContDiff ℝ ↑⊤ fun x => x + -p (τ (ell x)) • unit 2 -/ fun_prop
  let e : Config N ≃ₜ Config N := ⟨⟨fun x i => Phi p (x i), fun x i => Phi m (x i), fun x => by simp [i1], fun x => by simp [i2]⟩,
    by simp only [Phi]; fun_prop, by have := sm.continuous; simp only; /-> this : Continuous (Phi m)  ⊢ Continuous fun x i => Phi m (x i) -/ fun_prop⟩
  let w := fun y : Config N => exp (∑ i, q (ell (y i)))
  have cv : ∀ F G : Config N → ℝ, (∀ x : Config N, F (fun i => Phi p (x i)) = w (fun i => Phi p (x i)) ^ 2 * G x) → ∫ x, F x = ∫ x, G x := by
    intro F G h
    --> F G : Config N → ℝ
    --> h : ∀ (x : Config N), (F fun i => Phi p (x i)) = (w fun i => Phi p (x i)) ^ 2 * G x
    have := integral_image_eq_integral_abs_det_fderiv_smul volume MeasurableSet.univ
      (fun (x : Config N) _ => (dPhi h1 x).hasFDerivWithinAt) (fun a _ b _ h => e.injective h) F
    --> this : ∫ (x : Config N) in (fun x i => Phi p (x i)) '' Set.univ, F x = ∫ (x : Config N) in Set.univ, |(ContinuousLinearMap.pi fun i => DP (p' (ell (x i))) ∘SL ContinuousLinearMap.proj i).det| • F fun i => Phi p (x i)
    rw [Set.image_univ_of_surjective (f := fun (x : Config N) i => Phi p (x i)) e.surjective, setIntegral_univ, setIntegral_univ] at this
    --> this : ∫ (x : Config N), F x = ∫ (x : Config N), …
    rw [this]; congr 1; ext x
    --> x : Config N
    --> ⊢ (|(ContinuousLinearMap.pi fun i => DP (p' (ell (x i))) ∘SL ContinuousLinearMap.proj i).det| • F fun i => Phi p (x i)) = G x
    simp only [h, ContinuousLinearMap.det_pi, DP_det, smul_eq_mul, w, q, ell_Phi, t1, exp_sum, abs_prod, ← prod_pow, ← mul_assoc, ← prod_mul_distrib]
    --> ⊢ (∏ x_1, |1 + p' (ell (x x_1))| * rexp (-log (1 + p' (ell (x x_1))) / 2) ^ 2) * G x = G x
    rw [prod_eq_one, one_mul]; intro i _
    --> i : Fin N;  a✝ : i ∈ univ  ⊢ |1 + p' (ell (x i))| * rexp (-log (1 + p' (ell (x i))) / 2) ^ 2 = 1
    rw [pow_two, ← exp_add, add_halves, exp_neg, exp_log (hJ _), abs_of_pos (hJ _), mul_inv_cancel₀ (hJ _).ne']
  have sψ := hψ.smooth
  --> sψ : ContDiff ℝ (↑⊤) ψ
  refine ⟨fun y => w y * ψ (fun i => Phi m (y i)), ⟨ContDiff.mul (by unfold w; clear_value q; fun_prop) (sψ.comp (contDiff_pi.2 fun i => sm.comp (contDiff_apply _ _ i))), (hψ.compact.comp_homeomorph e.symm).mul_left⟩, ?_, ?_, ?_⟩
  --> ⊢ Pauli up fun y => w y * ψ fun i => Phi m (y i)
  · intro i j a b x
    --> i j : Fin N;  a : i ≠ j;  b : ↑i < up ↔ ↑j < up;  x : Fin N → Space
    --> ⊢ (fun y => w y * ψ fun i => Phi m (y i)) (x ∘ ⇑(Equiv.swap i j)) = -(fun y => w y * ψ fun i => Phi m (y i)) x
    have : w (x ∘ Equiv.swap i j) = w x := congrArg exp (Equiv.sum_comp (Equiv.swap i j) fun i => q (ell (x i)))
    beta_reduce; rw [this, ← mul_neg, ← hP i j a b]; /-> ⊢ (w x * ψ fun i_1 => Phi m ((x ∘ ⇑(Equiv.swap i j)) i_1)) = w x * ψ ((fun i => Phi m (x i)) ∘ ⇑(Equiv.swap i j)) -/ rfl
  --> ⊢ ∀ (V : Config N → ℝ), ∫ (x : Config N), V x * (fun y => w y * ψ fun i => Phi m (y i)) x ^ 2 = …
  · intro V; apply cv; intro x; simp only [i1]; /-> V : Config N → ℝ;  x : Config N  ⊢ (V fun i => Phi p (x i)) * ((w fun i => Phi p (x i)) * ψ fun i => x i) ^ 2 = (w fun i => Phi p (x i)) ^ 2 * ((V fun i => Phi p (x i)) * ψ x ^ 2) -/ ring
  --> ⊢ ∀ (i : Fin N), ∫ (x : Config N), gradSqOf i (fun y => w y * ψ fun i => Phi m (y i)) x = …
  intro i; apply cv; intro x
  --> i : Fin N;  x : Config N  ⊢ (gradSqOf i … fun i => Phi p (x i)) = (w fun i => Phi p (x i)) ^ 2 * …
  rw [gradSqOf, mul_sum]; refine sum_congr rfl fun k _ => ?_
  --> k : Fin 3;  x✝ : k ∈ univ
  --> ⊢ (pd (unitOf i k) … fun i => Phi p (x i)) ^ 2 = (w fun i => Phi p (x i)) ^ 2 * …
  rw [← mul_pow]; congr 1
  --> ⊢ … = (w fun i => Phi p (x i)) * …
  have dm : ∀ s, HasDerivAt m (-(p' (τ s) * (1 + p' (τ s))⁻¹)) s := fun s => ((h1 _).comp s (dτ s)).neg
  have dq : ∀ s, HasDerivAt q (-(p'' (τ s) * (1 + p' (τ s))⁻¹ / (1 + p' (τ s))) / 2) s := fun s =>
    ((((h2 _).comp s (dτ s)).const_add 1).log (hJ _).ne').neg.div_const 2
  let y : Config N := fun i => Phi p (x i)
  have A := (HasFDerivAt.fun_sum (u := univ) fun j _ => (dq _).comp_hasFDerivAt y (ell.comp (.proj j) : Config N →L[ℝ] ℝ).hasFDerivAt).exp
  --> A : HasFDerivAt (fun x => rexp (∑ i, (q ∘ ⇑(ell ∘SL ContinuousLinearMap.proj i)) x)) (rexp (∑ i, (q ∘ ⇑(ell ∘SL ContinuousLinearMap.proj i)) y) • ∑ i, (-(p'' (τ ((ell ∘SL ContinuousLinearMap.proj i) y)) * (1 + p' (τ ((ell ∘SL ContinuousLinearMap.proj i) y)))⁻¹ / (1 + p' (τ ((ell ∘SL ContinuousLinearMap.proj i) y)))) / 2) • ell ∘SL ContinuousLinearMap.proj i) y
  have B := ((sψ.differentiable (by simp)) _).hasFDerivAt.comp y (dPhi dm y)
  --> B : HasFDerivAt (ψ ∘ fun x i => Phi m (x i)) ((fderiv ℝ ψ fun i => Phi m (y i)) ∘SL ContinuousLinearMap.pi fun i => DP (-(p' (τ (ell (y i))) * (1 + p' (τ (ell (y i))))⁻¹)) ∘SL ContinuousLinearMap.proj i) y
  have E : ∀ a : Fin N → ℝ, (ContinuousLinearMap.pi fun j => (DP (a j)).comp (.proj j) : Config N →L[ℝ] Config N) (unitOf i k) = unitOf i k + (a i * nv k) • unitOf i 2 := by
    intro a; funext j; /-> a : Fin N → ℝ;  j : Fin N  ⊢ … (unitOf i k) j = (unitOf i k + (a i * nv k) • unitOf i 2) j -/ by_cases h : j = i <;> simp [unitOf, h, DP, ell_unit]
  refine (congrArg (fun L => L (unitOf i k)) (A.mul B).fderiv).trans ?_
  simp only [ContinuousLinearMap.add_apply, ContinuousLinearMap.smul_apply, ContinuousLinearMap.comp_apply, E, map_add, map_smul, ContinuousLinearMap.sum_apply, ContinuousLinearMap.proj_apply, Function.comp, y, i1, w]
  have u : ∀ j, ell (unitOf i k j) = if j = i then nv k else 0 := fun j => by by_cases h : j = i <;> simp [unitOf, h, ell_unit]
  simp only [u, smul_eq_mul, mul_ite, mul_zero, sum_ite_eq', mem_univ, if_true, ell_Phi, t1, pd]
  have := hJ (ell (x i)); field_simp; ring

lemma kin_pt (v : Fin 3 → ℝ) {a b r : ℝ} (ha : |a| ≤ r) (hr : r ≤ 0.06) :
    ∑ k, (v k - nv k * (a * v 2 / (1+a) + b / (1+a)^2))^2 ≤
      (1+4*r^2) * ∑ k, v k ^2 - 2 * (a * v 2 + b) * (∑ k, nv k * v k) + 73 * b^2 := by
  have r0 := (abs_nonneg a).trans ha
  --> r0 : 0 ≤ r
  obtain ⟨V, V0, hV⟩ : ∃ V : ℝ, 0 ≤ V ∧ V^2 = ∑ k, v k^2 := ⟨_, sqrt_nonneg _, sq_sqrt (by positivity)⟩
  have h2 : |v 2| ≤ V := abs_le_of_sq_le_sq (by rw [hV, Fin.sum_univ_three]; nlinarith) V0
  have hn : |∑ k, nv k * v k| ≤ 1.115 * V := abs_le_of_sq_le_sq (by nlinarith [nv_cs v]) (by positivity)
  have J : 0.94 ≤ 1 + a := by linarith [abs_le.1 ha]
  have J0 : 0 < 1 + a := by linarith
  set B := a * v 2 / (1+a) + b / (1+a)^2 with eB
  --> ⊢ ∑ k, (v k - nv k * B) ^ 2 ≤ (1 + 4 * r ^ 2) * ∑ k, v k ^ 2 - 2 * (a * v 2 + b) * ∑ k, nv k * v k + 73 * b ^ 2
  have hB : |B| ≤ r * V / 0.94 + |b| / 0.94^2 := by
    refine (abs_add_le _ _).trans ?_; simp only [abs_div, abs_mul, abs_pow, abs_of_pos J0]; /-> ⊢ |a| * |v 2| / (1 + a) + |b| / (1 + a) ^ 2 ≤ r * V / 0.94 + |b| / 0.94 ^ 2 -/ gcongr
  have hD : |a * v 2 + b - B| ≤ r * (r * V / 0.94 + |b| / 0.94^2 + |b| / 0.94) := by
    rw [show a * v 2 + b - B = a * (B + b / (1+a)) by rw [eB]; field_simp; ring, abs_mul]
    --> ⊢ |a| * |B + b / (1 + a)| ≤ r * (r * V / 0.94 + |b| / 0.94 ^ 2 + |b| / 0.94)
    refine mul_le_mul ha ((abs_add_le _ _).trans (add_le_add hB ?_)) (abs_nonneg _) r0
    --> ⊢ |b / (1 + a)| ≤ |b| / 0.94
    rw [abs_div, abs_of_pos J0]; /-> ⊢ |b| / (1 + a) ≤ |b| / 0.94 -/ gcongr
  have a1 := (le_abs_self _).trans ((abs_mul _ _).trans_le (mul_le_mul hD hn (abs_nonneg _) (by positivity)))
  --> a1 : (a * v 2 + b - B) * ∑ k, nv k * v k ≤ r * (r * V / 0.94 + |b| / 0.94 ^ 2 + |b| / 0.94) * (1.115 * V)
  have a2 := mul_le_mul nv_sq (pow_le_pow_left₀ (abs_nonneg _) hB 2) (by positivity) (by norm_num)
  --> a2 : (∑ k, nv k ^ 2) * |B| ^ 2 ≤ 1.241 * (r * V / 0.94 + |b| / 0.94 ^ 2) ^ 2
  rw [sq_abs] at a2
  --> a2 : (∑ k, nv k ^ 2) * B ^ 2 ≤ 1.241 * (r * V / 0.94 + |b| / 0.94 ^ 2) ^ 2
  have : ∑ k, (v k - nv k * B)^2 = ∑ k, v k^2 - 2 * B * (∑ k, nv k * v k) + (∑ k, nv k^2) * B^2 := by
    simp only [Fin.sum_univ_three]; /-> ⊢ (v 0 - nv 0 * B) ^ 2 + (v 1 - nv 1 * B) ^ 2 + (v 2 - nv 2 * B) ^ 2 = v 0 ^ 2 + v 1 ^ 2 + v 2 ^ 2 - 2 * B * (nv 0 * v 0 + nv 1 * v 1 + nv 2 * v 2) + (nv 0 ^ 2 + nv 1 ^ 2 + nv 2 ^ 2) * B ^ 2 -/ ring
  rw [this, ← hV, ← sq_abs b]; clear_value B
  --> ⊢ V ^ 2 - 2 * B * ∑ k, nv k * v k + (∑ k, nv k ^ 2) * B ^ 2 ≤ (1 + 4 * r ^ 2) * V ^ 2 - 2 * (a * v 2 + b) * ∑ k, nv k * v k + 73 * |b| ^ 2
  have : 0 ≤ r * V * |b| := by positivity
  norm_num only at a1 a2
  --> a1 : (a * v 2 + b - B) * ∑ k, nv k * v k ≤ r * (r * V / (47 / 50) + |b| / (2209 / 2500) + |b| / (47 / 50)) * (223 / 200 * V)
  --> a2 : (∑ k, nv k ^ 2) * B ^ 2 ≤ 1241 / 1000 * (r * V / (47 / 50) + |b| / (2209 / 2500)) ^ 2
  linarith [sq_nonneg (r*V - 18 * |b|), sq_nonneg (r*V), sq_nonneg |b|]

lemma inv_pt (d : Space) {s r : ℝ} (hs : s^2 ≤ 1.241 * r^2 * ‖d‖^2) (hr : r^2 ≤ 0.0036) :
    (1 - 0.621*r^2) * (1/‖d‖) - s * d 2 / ‖d‖^3 ≤ 1/‖d + s • unit 2‖ ∧
    1/‖d + s • unit 2‖ ≤ (1 + 1.34*r^2) * (1/‖d‖) - s * d 2 / ‖d‖^3 := by
  by_cases h : d = 0
  --> h : d = 0
  · subst h; have : s = 0 := by simpa using hs
    --> hs : s ^ 2 ≤ 1.241 * r ^ 2 * ‖0‖ ^ 2
    --> ⊢ (1 - 0.621 * r ^ 2) * (1 / ‖0‖) - s * WithLp.ofLp 0 2 / ‖0‖ ^ 3 ≤ 1 / ‖0 + s • unit 2‖ ∧ 1 / ‖0 + s • unit 2‖ ≤ (1 + 1.34 * r ^ 2) * (1 / ‖0‖) - s * WithLp.ofLp 0 2 / ‖0‖ ^ 3
    simp [this]
  --> h : ¬d = 0
  have d0 := norm_pos_iff.2 h
  --> d0 : 0 < ‖d‖
  have e : ‖d + s • unit 2‖^2 = ‖d‖^2 + 2*s*d 2 + s^2 := by
    simp [EuclideanSpace.real_norm_sq_eq, Fin.sum_univ_three, unit]; /-> ⊢ d.ofLp 0 ^ 2 + d.ofLp 1 ^ 2 + (d.ofLp 2 + s) ^ 2 = d.ofLp 0 ^ 2 + d.ofLp 1 ^ 2 + d.ofLp 2 ^ 2 + 2 * s * d.ofLp 2 + s ^ 2 -/ ring
  have hc : d 2^2 ≤ ‖d‖^2 := by rw [EuclideanSpace.real_norm_sq_eq, Fin.sum_univ_three]; /-> ⊢ d.ofLp 2 ^ 2 ≤ d.ofLp 0 ^ 2 + d.ofLp 1 ^ 2 + d.ofLp 2 ^ 2 -/ nlinarith
  have key : ∀ u c y : ℝ, u^2 ≤ 1.241*r^2 → c^2 ≤ 1 → 0 ≤ y → y^2 = 1+2*u*c+u^2 →
      1-0.621*r^2-u*c ≤ 1/y ∧ 1/y ≤ 1+1.34*r^2-u*c := by
    intro u c y hu hc y0 e
    --> u c y : ℝ;  hu : u ^ 2 ≤ 1.241 * r ^ 2;  hc : c ^ 2 ≤ 1;  y0 : 0 ≤ y
    --> e : y ^ 2 = 1 + 2 * u * c + u ^ 2
    have a : (y-1)^2 ≤ u^2 := by
      have : 1+u*c ≤ y := le_of_sq_le_sq (by nlinarith [mul_le_mul_of_nonneg_left hc (sq_nonneg u)]) y0
      linarith
    have y1 : 0.93 ≤ y := by nlinarith
    have y2 : 0 < y := by linarith
    have i : 1/y = 1 - (y^2-1)/2 + (y-1)^2 * (1/2+1/y) := by field_simp; /-> ⊢ 2 = y * (2 - (y ^ 2 - 1)) + (y - 1) ^ 2 * (y + 2) -/ ring
    have b : (y-1)^2 * (1/2+1/y) ≤ u^2 * (1/2+1/0.93) := by gcongr
    have : 0 ≤ (y-1)^2 * (1/2+1/y) := by positivity
    constructor <;> linarith [sq_nonneg r]
  have k := key (s/‖d‖) (d 2/‖d‖) (‖d + s • unit 2‖/‖d‖) (by rwa [div_pow, div_le_iff₀ (by positivity)])
    (by rwa [div_pow, div_le_one (by positivity)]) (by positivity) (by rw [div_pow, e]; /-> ⊢ (‖d‖ ^ 2 + 2 * s * d.ofLp 2 + s ^ 2) / ‖d‖ ^ 2 = 1 + 2 * (s / ‖d‖) * (d.ofLp 2 / ‖d‖) + (s / ‖d‖) ^ 2 -/ field_simp)
  --> k : 1 - 0.621 * r ^ 2 - s / ‖d‖ * (d.ofLp 2 / ‖d‖) ≤ 1 / (‖d + s • unit 2‖ / ‖d‖) ∧ 1 / (‖d + s • unit 2‖ / ‖d‖) ≤ 1 + 1.34 * r ^ 2 - s / ‖d‖ * (d.ofLp 2 / ‖d‖)
  have z : 1/‖d + s • unit 2‖ = 1/(‖d + s • unit 2‖/‖d‖)/‖d‖ := by field_simp
  rw [z]
  --> ⊢ … ≤ 1 / (‖d + s • unit 2‖ / ‖d‖) / ‖d‖ ∧ 1 / (‖d + s • unit 2‖ / ‖d‖) / ‖d‖ ≤ …
  exact ⟨le_of_eq_of_le (by ring) (div_le_div_of_nonneg_right k.1 d0.le), (div_le_div_of_nonneg_right k.2 d0.le).trans_eq (by ring)⟩

lemma pair_int {N} {σ : ℝ → ℝ} {L} (L0 : 0 < L) (cσ : Continuous σ) (hσ : ∀ a b, |σ a - σ b| ≤ L * |a-b|)
    {ψ : Config N → ℝ} (cψ : Continuous ψ) (A B : Config N → Space) (cA : Continuous A) (cB : Continuous B)
    (I : Integrable fun x => 1/‖A x - B x‖ * ψ x^2) : ∃ D : ℝ, ∀ δ : ℝ, (δ*L)^2 ≤ 0.0036 →
    (1 - 0.621*(δ*L)^2) * (∫ x, 1/‖A x - B x‖ * ψ x^2) + δ * D ≤ ∫ x, 1/‖Phi (fun s => δ*σ s) (A x) - Phi (fun s => δ*σ s) (B x)‖ * ψ x^2 ∧
    ∫ x, 1/‖Phi (fun s => δ*σ s) (A x) - Phi (fun s => δ*σ s) (B x)‖ * ψ x^2 ≤ (1 + 1.34*(δ*L)^2) * (∫ x, 1/‖A x - B x‖ * ψ x^2) + δ * D := by
  let S := fun x => σ (ell (A x)) - σ (ell (B x))
  have hS : ∀ x, S x^2 ≤ 1.241 * L^2 * ‖A x - B x‖^2 := fun x => by
    --> x : Config N  ⊢ S x ^ 2 ≤ 1.241 * L ^ 2 * ‖A x - B x‖ ^ 2
    have := pow_le_pow_left₀ (abs_nonneg _) (hσ (ell (A x)) (ell (B x))) 2
    --> this : |σ (ell (A x)) - σ (ell (B x))| ^ 2 ≤ (L * |ell (A x) - ell (B x)|) ^ 2
    rw [mul_pow, sq_abs, sq_abs, ← map_sub, ell_ap (_ - _)] at this
    --> this : (σ (ell (A x)) - σ (ell (B x))) ^ 2 ≤ L ^ 2 * (∑ k, nv k * (A x - B x).ofLp k) ^ 2
    rw [EuclideanSpace.real_norm_sq_eq]
    --> ⊢ S x ^ 2 ≤ 1.241 * L ^ 2 * ∑ i, (A x - B x).ofLp i ^ 2
    exact this.trans ((mul_le_mul_of_nonneg_left (nv_cs _) (sq_nonneg L)).trans_eq (by ring))
  let l := fun x => -(S x * (A x - B x) 2 / ‖A x - B x‖^2) * (1/‖A x - B x‖ * ψ x^2)
  have Il : Integrable l := by
    refine I.bdd_mul (c := 2*L) (Measurable.aestronglyMeasurable (by unfold S; fun_prop)) (.of_forall fun x => ?_)
    --> x : Config N  ⊢ ‖-(S x * (A x - B x).ofLp 2 / ‖A x - B x‖ ^ 2)‖ ≤ 2 * L
    rw [norm_neg, norm_div, norm_mul, norm_pow, norm_norm]
    --> ⊢ ‖S x‖ * ‖(A x - B x).ofLp 2‖ / ‖A x - B x‖ ^ 2 ≤ 2 * L
    refine div_le_of_le_mul₀ (by positivity) (by positivity) ?_
    --> ⊢ ‖S x‖ * ‖(A x - B x).ofLp 2‖ ≤ 2 * L * ‖A x - B x‖ ^ 2
    have : ‖S x‖ ≤ 2*L*‖A x - B x‖ := abs_le_of_sq_le_sq (by nlinarith [hS x, sq_nonneg (L*‖A x - B x‖)]) (by positivity)
    exact (mul_le_mul this (PiLp.norm_apply_le _ _) (norm_nonneg _) (by positivity)).trans_eq (by ring)
  refine ⟨∫ x, l x, fun δ hδ => ?_⟩
  --> δ : ℝ;  hδ : (δ * L) ^ 2 ≤ 36e-4
  --> ⊢ … + δ * ∫ (x : Config N), l x ≤ … ∧ … ≤ … + δ * ∫ (x : Config N), l x
  have e : ∀ x, Phi (fun s => δ*σ s) (A x) - Phi (fun s => δ*σ s) (B x) = A x - B x + (δ * S x) • unit 2 := fun x => by
    --> x : Config N
    --> ⊢ Phi (fun s => δ * σ s) (A x) - Phi (fun s => δ * σ s) (B x) = A x - B x + (δ * S x) • unit 2
    simp only [Phi, S]; /-> ⊢ A x + (δ * σ (ell (A x))) • unit 2 - (B x + (δ * σ (ell (B x))) • unit 2) = A x - B x + (δ * (σ (ell (A x)) - σ (ell (B x)))) • unit 2 -/ module
  have k := fun x => inv_pt (A x - B x) (s := δ * S x) (by linarith [mul_le_mul_of_nonneg_left (hS x) (sq_nonneg δ)]) hδ
  --> k : ∀ (x : Config N), (1 - 0.621 * (δ * L) ^ 2) * (1 / ‖A x - B x‖) - δ * S x * (A x - B x).ofLp 2 / ‖A x - B x‖ ^ 3 ≤ 1 / ‖A x - B x + (δ * S x) • unit 2‖ ∧ 1 / ‖A x - B x + (δ * S x) • unit 2‖ ≤ (1 + 1.34 * (δ * L) ^ 2) * (1 / ‖A x - B x‖) - δ * S x * (A x - B x).ofLp 2 / ‖A x - B x‖ ^ 3
  simp only [e, ← integral_const_mul]
  --> ⊢ (∫ (a : Config N), (1 - 0.621 * (δ * L) ^ 2) * (1 / ‖A a - B a‖ * ψ a ^ 2)) + ∫ (a : Config N), δ * l a ≤ ∫ (x : Config N), 1 / ‖A x - B x + (δ * S x) • unit 2‖ * ψ x ^ 2 ∧ ∫ (x : Config N), 1 / ‖A x - B x + (δ * S x) • unit 2‖ * ψ x ^ 2 ≤ (∫ (a : Config N), (1 + 1.34 * (δ * L) ^ 2) * (1 / ‖A a - B a‖ * ψ a ^ 2)) + ∫ (a : Config N), δ * l a
  rw [← integral_add (I.const_mul _) (Il.const_mul _), ← integral_add (I.const_mul _) (Il.const_mul _)]
  --> ⊢ ∫ (a : Config N), … + δ * l a ≤ … ∧ … ≤ ∫ (a : Config N), … + δ * l a
  have u : ∀ x, 1/‖A x - B x + (δ * S x) • unit 2‖ * ψ x^2 ≤ (1 + 1.34*(δ*L)^2) * (1/‖A x - B x‖ * ψ x^2) + δ * l x := fun x =>
    (mul_le_mul_of_nonneg_right (k x).2 (sq_nonneg _)).trans_eq (by simp only [l]; /-> x : Config N  ⊢ ((1 + 1.34 * (δ * L) ^ 2) * (1 / ‖A x - B x‖) - δ * S x * (A x - B x).ofLp 2 / ‖A x - B x‖ ^ 3) * ψ x ^ 2 = (1 + 1.34 * (δ * L) ^ 2) * (1 / ‖A x - B x‖ * ψ x ^ 2) + δ * (-(S x * (A x - B x).ofLp 2 / ‖A x - B x‖ ^ 2) * (1 / ‖A x - B x‖ * ψ x ^ 2)) -/ ring)
  have I2 := fun c => (I.const_mul c).add (Il.const_mul δ)
  --> I2 : ∀ (c : ℝ), Integrable ((fun x => c * (1 / ‖A x - B x‖ * ψ x ^ 2)) + fun x => δ * l x) volume
  have I3 : Integrable fun x => 1/‖A x - B x + (δ * S x) • unit 2‖ * ψ x^2 :=
    (I2 _).mono' (Measurable.aestronglyMeasurable (by unfold S; fun_prop)) (.of_forall fun x => by rw [norm_of_nonneg (by positivity)]; /-> x : Config N  ⊢ … ≤ ((fun x => ?m.1733 * (1 / ‖A x - B x‖ * ψ x ^ 2)) + fun x => δ * l x) x -/ exact u x)
  exact ⟨integral_mono (I2 _) I3 fun x => le_of_eq_of_le (by simp only [l]; ring) (mul_le_mul_of_nonneg_right (k x).1 (sq_nonneg _)), integral_mono I3 (I2 _) u⟩
end B
end
end

-- Module Int
section
noncomputable section
namespace B
open QM Finset Real Numerics
lemma nuclei_eq (t) : still ++ shifted t moving = nucleiOf 5 Zn (nuc t) := by
  simp [still, shifted, moving, nucleiOf, List.range_succ, Zn, nuc, nucx]
  --> ⊢ !₂[0.598, 0.307, 2.502] + !₂[0, 0, t] = !₂[0.598, 0.307, 2.502 + t]
  ext k; /-> k : Fin 3  ⊢ (!₂[0.598, 0.307, 2.502] + !₂[0, 0, t]).ofLp k = !₂[0.598, 0.307, 2.502 + t].ofLp k -/ fin_cases k <;> simp
lemma enuc_eq (t) : enuc t = ∑ a ∈ range 5, ∑ b ∈ range a, Zn a * Zn b * (1 / ‖Rn t a - Rn t b‖) := by
  simp only [enuc, ← pt_d, sqrt_sq (norm_nonneg _), Rn, mul_one_div]
lemma en_eq (t) {ψ} (h : St ψ) : (molecule 14 7 (nucleiOf 5 Zn (nuc t))).energy ψ = Kin ψ - Vne t ψ + (Vee ψ + enuc t) := by
  have T := h.1.trial
  --> T : Trial ψ
  rw [energy_eq (regular_molecule _ _ _).weight T]
  --> ⊢ ∑ i, (∫ (x : Config 14), gradSqOf i ψ x) / (2 * ….mass i) + ∫ (x : Fin 14 → Space), (molecule 14 7 (nucleiOf 5 Zn (nuc t))).potential x * ψ x ^ 2 = Kin ψ - Vne t ψ + (Vee ψ + enuc t)
  have : ∀ x, (molecule 14 7 (nucleiOf 5 Zn (nuc t))).potential x * ψ x^2 = ∑ i, ∑ j ∈ Iio i, 1/‖x i - x j‖ * ψ x^2 - ∑ i, ∑ a ∈ range 5, Zn a * (1/‖x i - Rn t a‖ * ψ x^2) + enuc t * ψ x^2 := fun x => by
    --> x : Fin 14 → Space
    --> ⊢ … = ∑ i, ∑ j < i, 1 / ‖x i - x j‖ * ψ x ^ 2 - ∑ i, ∑ a ∈ range 5, Zn a * (1 / ‖x i - Rn t a‖ * ψ x ^ 2) + enuc t * ψ x ^ 2
    simp only [molecule, coulomb, sum_nucleiOf, nuclearRepulsion_nucleiOf, enuc, add_mul, sub_mul, sum_mul, sum_sub_distrib, ← mul_assoc, mul_one_div, Rn, pt]
  simp only [this]
  --> ⊢ … + ∫ (x : Fin 14 → Space), ∑ i, ∑ j < i, 1 / ‖x i - x j‖ * ψ x ^ 2 - ∑ i, ∑ a ∈ range 5, Zn a * (1 / ‖x i - Rn t a‖ * ψ x ^ 2) + enuc t * ψ x ^ 2 = Kin ψ - Vne t ψ + (Vee ψ + enuc t)
  simp (disch := fun_prop) only [integral_add, integral_sub, integral_finsetSum, integral_const_mul, h.2.2, molecule, Kin, Vne, Vee, mul_one]
  --> ⊢ ∑ x, (∫ (x_1 : Config 14), gradSqOf x ψ x_1) / 2 + (((∑ x, ∑ i < x, ∫ (a : Fin 14 → Space), 1 / ‖a x - a i‖ * ψ a ^ 2) - ∑ x, ∑ x_1 ∈ range 5, Zn x_1 * ∫ (a : Fin 14 → Space), 1 / ‖a x - Rn t x_1‖ * ψ a ^ 2) + enuc t) = (∑ i, (∫ (x : Config 14), gradSqOf i ψ x) / 2 - ∑ i, ∑ a ∈ range 5, Zn a * ∫ (x : Config 14), 1 / ‖x i - Rn t a‖ * ψ x ^ 2) + ((∑ i, ∑ j < i, ∫ (x : Config 14), 1 / ‖x i - x j‖ * ψ x ^ 2) + enuc t)
  ring
lemma le_curve {t E} (h : ∀ ψ, St ψ → E ≤ Kin ψ - Vne t ψ + (Vee ψ + enuc t)) : E ≤ curve t := by
  rw [curve, nuclei_eq, (regular_molecule _ _ _).le_groundEnergy_iff_states]
  --> ⊢ ∀ (ψ : (Fin 14 → Space) → ℝ), (molecule 14 7 (nucleiOf 5 Zn (nuc t))).IsState ψ → E ≤ (molecule 14 7 (nucleiOf 5 Zn (nuc t))).energy ψ
  rintro ψ ⟨a, b, c⟩; rw [en_eq t ⟨⟨a, b⟩, c⟩]; /-> ψ : (Fin 14 → Space) → ℝ;  a : ContDiff ℝ (↑⊤) ψ;  b : HasCompactSupport ψ;  c : (molecule 14 7 (nucleiOf 5 Zn (nuc t))).Allowed ψ ∧ ∫ (x : Fin 14 → Space), ψ x ^ 2 = 1  ⊢ E ≤ Kin ψ - Vne t ψ + (Vee ψ + enuc t) -/ exact h _ ⟨⟨a, b⟩, c⟩
lemma curve_le (t) {ψ} (h : St ψ) : curve t ≤ Kin ψ - Vne t ψ + (Vee ψ + enuc t) := by
  rw [curve, nuclei_eq, ← en_eq t h]
  --> ⊢ (molecule 14 7 (nucleiOf 5 Zn (nuc t))).groundEnergy ≤ (molecule 14 7 (nucleiOf 5 Zn (nuc t))).energy ψ
  exact (regular_molecule _ _ _).le_groundEnergy_iff_states.1 le_rfl _ ⟨h.1.1, h.1.2, h.2⟩
lemma kw_b {t} (h : 3.7 ≤ t) : 0 < kw t ∧ kw t ≤ 0.33 ∧ kw t * t ≤ π/2 ∧ 0 < sin (kw t * t) := by
  have a : 0 < kw t := div_pos pi_pos (by linarith)
  have b : kw t * t ≤ π/2 := by rw [kw, div_mul_eq_mul_div, div_le_iff₀ (by linarith)]; /-> ⊢ π * t ≤ π / 2 * (2 * t + (2.502 - 0.598 * (2.417 / 5.371) - 0.307 * ((2.286 - 3.138 * (2.417 / 5.371)) / 4.468))) -/ linarith [pi_pos]
  exact ⟨a, by rw [kw, div_le_iff₀ (by linarith)]; linarith [pi_lt_d2], b, sin_pos_of_pos_of_lt_pi (by positivity) (by linarith [pi_pos])⟩
lemma Lw_pos {t} (h : 3.7 ≤ t) : 0 < Lw t := div_pos (kw_b h).1 (kw_b h).2.2.2
lemma Lw_le {s t} (h : 3.7 ≤ s) (k : s ≤ t) : Lw t ≤ Lw s := by
  obtain ⟨a, -, -, d⟩ := kw_b h
  --> a : 0 < kw s;  d : 0 < sin (kw s * s)
  refine div_le_div₀ a.le (div_le_div_of_nonneg_left pi_pos.le (by linarith) (by linarith)) d
    (sin_le_sin_of_le_of_le_pi_div_two (by nlinarith [pi_pos]) (kw_b (h.trans k)).2.2.1 ?_)
  --> ⊢ kw s * s ≤ kw t * t
  rw [kw, kw, div_mul_eq_mul_div, div_mul_eq_mul_div, div_le_div_iff₀ (by linarith) (by linarith)]
  --> ⊢ π * s * (2 * t + (2.502 - 0.598 * (2.417 / 5.371) - 0.307 * ((2.286 - 3.138 * (2.417 / 5.371)) / 4.468))) ≤ π * t * (2 * s + (2.502 - 0.598 * (2.417 / 5.371) - 0.307 * ((2.286 - 3.138 * (2.417 / 5.371)) / 4.468)))
  linarith [mul_le_mul_of_nonneg_left k pi_pos.le]
lemma warp {t ψ} (ht : 3.7 ≤ t) (h : St ψ) : ∃ D1 D2 D3 : ℝ, ∀ δ : ℝ, (δ * Lw t)^2 ≤ 0.0036 → ∃ χ, St χ ∧
    Kin χ ≤ (1+4*(δ*Lw t)^2) * Kin ψ + δ * D1 + 14*(δ*Lw t)^2 ∧
    (1-0.621*(δ*Lw t)^2) * Vne t ψ + δ * D2 ≤ Vne (t+δ) χ ∧
    Vee χ + enuc (t+δ) ≤ (1+1.34*(δ*Lw t)^2) * (Vee ψ + enuc t) + δ * D3 := by
  obtain ⟨k0, k1, -, s0⟩ := kw_b ht
  --> k0 : 0 < kw t;  k1 : kw t ≤ 0.33;  s0 : 0 < sin (kw t * t)
  have L0 := Lw_pos ht
  --> L0 : 0 < Lw t
  obtain ⟨T, P, N1⟩ := h
  --> T : Test ψ;  P : Pauli 7 ψ;  N1 : ∫ (x : Config 14), ψ x ^ 2 = 1
  have T' := T.trial
  --> T' : Trial ψ
  have cψ := T.smooth.continuous
  --> cψ : Continuous ψ
  let σ := fun s => sin (kw t * s) / sin (kw t * t)
  have hR : ∀ δ, ∀ a < 5, Rn (t+δ) a = Phi (fun s => δ * σ s) (Rn t a) := by
    intro δ a ha
    --> δ : ℝ;  a : ℕ;  ha : a < 5
    have e : kw t * (2 * t + (2.502 - 0.598 * (2.417 / 5.371) - 0.307 * ((2.286 - 3.138 * (2.417 / 5.371)) / 4.468))) = π := div_mul_cancel₀ _ (by linarith : (0:ℝ) < _).ne'
    have : kw t * ell (Rn t a) = if a < 3 then 0 else if a = 3 then kw t * t else π - kw t * t := by
      rw [← e]; /-> ⊢ kw t * ell (Rn t a) = if a < 3 then 0 else if a = 3 then kw t * t else kw t * (2 * t + (2.502 - 0.598 * (2.417 / 5.371) - 0.307 * ((2.286 - 3.138 * (2.417 / 5.371)) / 4.468))) - kw t * t -/ interval_cases a <;> norm_num [ell_ap, Fin.sum_univ_three, nv, Rn, pt, nuc, nucx, Matrix.cons_val_two] <;> ring
    simp only [Phi, σ, this]
    --> ⊢ Rn (t + δ) a = Rn t a + (δ * (sin (if a < 3 then 0 else if a = 3 then kw t * t else π - kw t * t) / sin (kw t * t))) • unit 2
    interval_cases a <;> ext k <;> fin_cases k <;> simp [Rn, pt, nuc, unit, s0.ne', add_assoc]
  have d1 : ∀ s, HasDerivAt σ (Lw t * cos (kw t * s)) s := fun s =>
    (((hasDerivAt_id' s).const_mul (kw t)).sin.div_const _).congr_deriv (by rw [Lw]; /-> s : ℝ  ⊢ cos (kw t * s) * (kw t * 1) / sin (kw t * t) = kw t / sin (kw t * t) * cos (kw t * s) -/ ring)
  have d2 : ∀ s, HasDerivAt (fun s => Lw t * cos (kw t * s)) (-(Lw t * kw t) * sin (kw t * s)) s := fun s =>
    (((hasDerivAt_id' s).const_mul (kw t)).cos.const_mul _).congr_deriv (by ring)
  have lip : ∀ a b, |σ a - σ b| ≤ Lw t * |a-b| := fun a b => by
    --> a b : ℝ  ⊢ |σ a - σ b| ≤ Lw t * |a - b|
    simp only [σ]; rw [← sub_div, abs_div, abs_of_pos s0, Lw, div_mul_eq_mul_div]; gcongr
    --> ⊢ |sin (kw t * a) - sin (kw t * b)| ≤ kw t * |a - b|
    refine (abs_sin_sub_sin_le _ _).trans ?_; /-> ⊢ |kw t * a - kw t * b| ≤ kw t * |a - b| -/ rw [← mul_sub, abs_mul, abs_of_pos k0]
  have PI := pair_int L0 (by unfold σ; fun_prop) lip cψ
  choose A hA using fun i a => PI (· i) (fun _ => Rn t a) (by fun_prop) (by fun_prop) (by fun_prop)
  --> A : Fin 14 → ℕ → ℝ
  choose B hB using fun i j => PI (· i) (· j) (by fun_prop) (by fun_prop) (by fun_prop)
  --> B : Fin 14 → Fin 14 → ℝ
  choose C hC using fun a b => PI (fun _ => Rn t a) (fun _ => Rn t b) (by fun_prop) (by fun_prop) (by fun_prop)
  --> C : ℕ → ℕ → ℝ
  let l := fun (i : Fin 14) (x : Config 14) => -2 * (Lw t * cos (kw t * ell (x i)) * pd (unitOf i 2) ψ x + -(Lw t * kw t) * sin (kw t * ell (x i)) * ψ x / 2) * ∑ k, nv k * pd (unitOf i k) ψ x
  have Il : ∀ i, Integrable (l i) := fun i => by simp only [l, ell_ap]; /-> i : Fin 14  ⊢ Integrable (fun x => -2 * (Lw t * cos (kw t * ∑ x_1, nv x_1 * (x i).ofLp x_1) * pd (unitOf i 2) ψ x + -(Lw t * kw t) * sin (kw t * ∑ x_1, nv x_1 * (x i).ofLp x_1) * ψ x / 2) * ∑ k, nv k * pd (unitOf i k) ψ x) volume -/ fun_prop
  refine ⟨∑ i, (∫ x, l i x) / 2, ∑ i, ∑ a ∈ range 5, Zn a * A i a, ∑ i, ∑ j ∈ Iio i, B i j + ∑ a ∈ range 5, ∑ b ∈ range a, Zn a * Zn b * C a b, fun δ hδ => ?_⟩
  --> δ : ℝ;  hδ : (δ * Lw t) ^ 2 ≤ 36e-4
  --> ⊢ ∃ χ, St χ ∧ Kin χ ≤ (1 + 4 * (δ * Lw t) ^ 2) * Kin ψ + δ * ∑ i, (∫ (x : Config 14), l i x) / 2 + 14 * (δ * Lw t) ^ 2 ∧ … + δ * ∑ i, ∑ a ∈ range 5, Zn a * A i a ≤ Vne (t + δ) χ ∧ Vee χ + enuc (t + δ) ≤ … + δ * (∑ i, ∑ j < i, B i j + ∑ a ∈ range 5, ∑ b ∈ range a, Zn a * Zn b * C a b)
  have r1 : |δ * Lw t| ≤ 0.06 := abs_le_of_sq_le_sq (by linarith) (by norm_num)
  have r2 : ∀ s, |δ * (Lw t * cos s)| ≤ |δ * Lw t| := fun s => by
    --> s : ℝ  ⊢ |δ * (Lw t * cos s)| ≤ |δ * Lw t|
    rw [← mul_assoc, abs_mul]; /-> ⊢ |δ * Lw t| * |cos s| ≤ |δ * Lw t| -/ exact mul_le_of_le_one_right (abs_nonneg _) (abs_cos_le_one _)
  obtain ⟨χ, c1, c2, c3, c4⟩ := warp0 (p := fun s => δ * σ s) (p' := fun s => δ * (Lw t * cos (kw t * s))) (by unfold σ; fun_prop) (by fun_prop)
    (fun s => (d1 s).const_mul δ) (fun s => (d2 s).const_mul δ) (fun s => by linarith [abs_le.1 (r2 (kw t * s))])
    (C := |δ| * (1 / |sin (kw t * t)|)) (fun s => by simp only [σ, abs_mul, abs_div]; gcongr; exact abs_sin_le_one _) T P
  --> χ : Config 14 → ℝ;  c1 : Test χ;  c2 : Pauli 7 χ
  --> c3 : ∀ (V : Config 14 → ℝ), ∫ (x : Config 14), V x * χ x ^ 2 = ∫ (x : Config 14), (V fun i => Phi (fun s => δ * σ s) (x i)) * ψ x ^ 2
  --> c4 : ∀ (i : Fin 14), ∫ (x : Config 14), gradSqOf i χ x = ∫ (x : Config 14), ∑ k, (pd (unitOf i k) ψ x - nv k * (δ * (Lw t * cos (kw t * ell (x i))) * pd (unitOf i 2) ψ x / (1 + δ * (Lw t * cos (kw t * ell (x i)))) + δ * (-(Lw t * kw t) * sin (kw t * ell (x i))) * ψ x / 2 / (1 + δ * (Lw t * cos (kw t * ell (x i)))) ^ 2)) ^ 2
  refine ⟨χ, ⟨c1, c2, by simpa [N1] using c3 fun _ => 1⟩, ?_, ?_, ?_⟩
  --> ⊢ Kin χ ≤ (1 + 4 * (δ * Lw t) ^ 2) * Kin ψ + δ * ∑ i, (∫ (x : Config 14), l i x) / 2 + 14 * (δ * Lw t) ^ 2
  · have : ∀ i, ∫ x, gradSqOf i χ x ≤ ∫ x, ((1+4*(δ*Lw t)^2) * gradSqOf i ψ x + δ * l i x + 1.99*(δ*Lw t)^2 * ψ x^2) := fun i => by
      --> i : Fin 14
      --> ⊢ ∫ (x : Config 14), gradSqOf i χ x ≤ ∫ (x : Config 14), (1 + 4 * (δ * Lw t) ^ 2) * gradSqOf i ψ x + δ * l i x + 1.99 * (δ * Lw t) ^ 2 * ψ x ^ 2
      rw [c4]; refine integral_mono_of_nonneg (.of_forall fun x => by positivity) (((Integrable.const_mul (by fun_prop) _).add ((Il i).const_mul _)).add (by fun_prop)) (.of_forall fun x => ?_)
      --> x : Config 14
      --> ⊢ (fun x => ∑ k, (pd (unitOf i k) ψ x - nv k * (δ * (Lw t * cos (kw t * ell (x i))) * pd (unitOf i 2) ψ x / (1 + δ * (Lw t * cos (kw t * ell (x i)))) + δ * (-(Lw t * kw t) * sin (kw t * ell (x i))) * ψ x / 2 / (1 + δ * (Lw t * cos (kw t * ell (x i)))) ^ 2)) ^ 2) x ≤ (fun x => …) x
      refine (kin_pt (fun k => pd (unitOf i k) ψ x) (r2 _) r1).trans ?_
      --> ⊢ (1 + 4 * |δ * Lw t| ^ 2) * ∑ k, pd (unitOf i k) ψ x ^ 2 - 2 * (… + …) * ∑ k, nv k * pd (unitOf i k) ψ x + 73 * (δ * (-(Lw t * kw t) * sin (kw t * ell (x i))) * ψ x / 2) ^ 2 ≤ …
      have : (δ*Lw t*ψ x)^2 * kw t^2 * sin (kw t * ell (x i))^2 ≤ (δ*Lw t*ψ x)^2 * 0.33^2 * 1 := by gcongr; /-> ⊢ sin (kw t * ell (x i)) ^ 2 ≤ 1 -/ exact sin_sq_le_one _
      simp only [sq_abs, gradSqOf, l]; /-> ⊢ (1 + 4 * (δ * Lw t) ^ 2) * ∑ k, pd (unitOf i k) ψ x ^ 2 - … + … ≤ (1 + 4 * (δ * Lw t) ^ 2) * ∑ k, pd (unitOf i k) ψ x ^ 2 + δ * (-2 * (Lw t * cos (kw t * ell (x i)) * pd (unitOf i 2) ψ x + -(Lw t * kw t) * sin (kw t * ell (x i)) * ψ x / 2) * ∑ k, nv k * pd (unitOf i k) ψ x) + 1.99 * (δ * Lw t) ^ 2 * ψ x ^ 2 -/ linarith [sq_nonneg (δ*Lw t*ψ x)]
    clear_value l
    have := sum_le_sum fun i (_ : i ∈ univ) => this i
    --> this : ∑ i, ∫ (x : Config 14), gradSqOf i χ x ≤ ∑ i, …
    simp (disch := fun_prop) only [integral_add, integral_const_mul, N1, sum_add_distrib, ← mul_sum] at this
    --> this : … ≤ (((1 + 4 * (δ * Lw t) ^ 2) * ∑ i, ∫ (a : Config 14), gradSqOf i ψ a) + δ * ∑ i, ∫ (a : Config 14), l i a) + 1.99 * (δ * Lw t) ^ 2 * ∑ i, 1
    simp only [Kin, ← sum_div]; simp at this; /-> this : … ≤ … + 1.99 * (δ * Lw t) ^ 2 * 14  ⊢ (∑ i, ∫ (x : Config 14), gradSqOf i χ x) / 2 ≤ (1 + 4 * (δ * Lw t) ^ 2) * ((∑ i, ∫ (x : Config 14), gradSqOf i ψ x) / 2) + δ * ((∑ i, ∫ (x : Config 14), l i x) / 2) + 14 * (δ * Lw t) ^ 2 -/ linarith [sq_nonneg (δ*Lw t)]
  --> ⊢ (1 - 0.621 * (δ * Lw t) ^ 2) * Vne t ψ + δ * ∑ i, ∑ a ∈ range 5, Zn a * A i a ≤ Vne (t + δ) χ
  · simp only [Vne, mul_sum, ← sum_add_distrib]
    --> ⊢ ∑ x, ∑ x_1 ∈ range 5, ((1 - 0.621 * (δ * Lw t) ^ 2) * (Zn x_1 * ∫ (x_2 : Config 14), 1 / ‖x_2 x - Rn t x_1‖ * ψ x_2 ^ 2) + δ * (Zn x_1 * A x x_1)) ≤ ∑ i, ∑ a ∈ range 5, Zn a * ∫ (x : Config 14), 1 / ‖x i - Rn (t + δ) a‖ * χ x ^ 2
    refine sum_le_sum fun i _ => sl fun a ha => ?_
    --> i : Fin 14;  x✝ : i ∈ univ;  a : ℕ;  ha : a < 5
    --> ⊢ (1 - 0.621 * (δ * Lw t) ^ 2) * (Zn a * ∫ (x : Config 14), 1 / ‖x i - Rn t a‖ * ψ x ^ 2) + δ * (Zn a * A i a) ≤ …
    rw [c3, hR δ a ha]; /-> ⊢ … ≤ Zn a * ∫ (x : Config 14), 1 / ‖(fun i => Phi (fun s => δ * σ s) (x i)) i - Phi (fun s => δ * σ s) (Rn t a)‖ * ψ x ^ 2 -/ linarith [mul_le_mul_of_nonneg_left (hA i a δ hδ).1 (Zn_pos a).le]
  --> ⊢ Vee χ + enuc (t + δ) ≤ (1 + 1.34 * (δ * Lw t) ^ 2) * (Vee ψ + enuc t) + δ * (∑ i, ∑ j < i, B i j + ∑ a ∈ range 5, ∑ b ∈ range a, Zn a * Zn b * C a b)
  rw [mul_add, mul_add, add_add_add_comm]; apply add_le_add
  --> ⊢ Vee χ ≤ (1 + 1.34 * (δ * Lw t) ^ 2) * Vee ψ + δ * ∑ i, ∑ j < i, B i j
  · simp only [Vee, mul_sum, ← sum_add_distrib]
    --> ⊢ ∑ i, ∑ j < i, ∫ (x : Config 14), 1 / ‖x i - x j‖ * χ x ^ 2 ≤ ∑ x, ∑ x_1 < x, (((1 + 1.34 * (δ * Lw t) ^ 2) * ∫ (x_2 : Config 14), 1 / ‖x_2 x - x_2 x_1‖ * ψ x_2 ^ 2) + δ * B x x_1)
    refine sum_le_sum fun i _ => sum_le_sum fun j _ => ?_
    --> i : Fin 14;  x✝¹ : i ∈ univ;  j : Fin 14;  x✝ : j ∈ Iio i
    --> ⊢ … ≤ ((1 + 1.34 * (δ * Lw t) ^ 2) * ∫ (x : Config 14), 1 / ‖x i - x j‖ * ψ x ^ 2) + δ * B i j
    rw [c3]; /-> ⊢ ∫ (x : Config 14), 1 / ‖(fun i => Phi (fun s => δ * σ s) (x i)) i - (fun i => Phi (fun s => δ * σ s) (x i)) j‖ * ψ x ^ 2 ≤ … -/ exact (hB i j δ hδ).2
  --> ⊢ enuc (t + δ) ≤ (1 + 1.34 * (δ * Lw t) ^ 2) * enuc t + δ * ∑ a ∈ range 5, ∑ b ∈ range a, Zn a * Zn b * C a b
  simp only [enuc_eq, mul_sum, ← sum_add_distrib]
  --> ⊢ ∑ a ∈ range 5, ∑ b ∈ range a, Zn a * Zn b * (1 / ‖Rn (t + δ) a - Rn (t + δ) b‖) ≤ ∑ x ∈ range 5, ∑ x_1 ∈ range x, ((1 + 1.34 * (δ * Lw t) ^ 2) * (Zn x * Zn x_1 * (1 / ‖Rn t x - Rn t x_1‖)) + δ * (Zn x * Zn x_1 * C x x_1))
  refine sl fun a ha => sl fun b hb => ?_
  --> a : ℕ;  ha : a < 5;  b : ℕ;  hb : b < a
  --> ⊢ … ≤ (1 + 1.34 * (δ * Lw t) ^ 2) * (Zn a * Zn b * (1 / ‖Rn t a - Rn t b‖)) + δ * (Zn a * Zn b * C a b)
  have := (hC a b δ hδ).2
  --> this : ∫ (x : Config 14), 1 / ‖Phi (fun s => δ * σ s) (Rn t a) - Phi (fun s => δ * σ s) (Rn t b)‖ * ψ x ^ 2 ≤ ((1 + 1.34 * (δ * Lw t) ^ 2) * ∫ (x : Config 14), 1 / ‖Rn t a - Rn t b‖ * ψ x ^ 2) + δ * C a b
  simp only [integral_const_mul, N1, mul_one] at this
  --> this : … ≤ (1 + 1.34 * (δ * Lw t) ^ 2) * (1 / ‖Rn t a - Rn t b‖) + δ * C a b
  rw [hR δ a ha, hR δ b (by omega)]; /-> ⊢ Zn a * Zn b * (1 / ‖Phi (fun s => δ * σ s) (Rn t a) - Phi (fun s => δ * σ s) (Rn t b)‖) ≤ … -/ linarith [mul_le_mul_of_nonneg_left this (mul_pos (Zn_pos a) (Zn_pos b)).le]
lemma parts_nn (t ψ) : 0 ≤ Kin ψ ∧ 0 ≤ Vne t ψ ∧ 0 ≤ Vee ψ + enuc t := by
  refine ⟨by unfold Kin gradSqOf; positivity, sum_nonneg fun _ _ => sum_nonneg fun a _ => mul_nonneg (Zn_pos a).le (by positivity), add_nonneg (by unfold Vee; positivity) ?_⟩
  --> ⊢ 0 ≤ enuc t
  exact sum_nonneg fun a _ => sum_nonneg fun b _ => div_nonneg (mul_pos (Zn_pos a) (Zn_pos b)).le (sqrt_nonneg _)
def XX (t : ℝ) (ψ : Config 14 → ℝ) : ℝ := 4 * Kin ψ + 0.621 * Vne t ψ + 1.34 * (Vee ψ + enuc t) + 14
lemma parab {t ψ} (ht : 3.7 ≤ t) (h : St ψ) : ∃ D, ∀ s, ((s-t) * Lw t)^2 ≤ 0.0036 →
    curve s ≤ (Kin ψ - Vne t ψ + (Vee ψ + enuc t)) + D * (s-t) + Lw t^2 * XX t ψ * (s-t)^2 := by
  obtain ⟨a, b, c, H⟩ := warp ht h
  --> a b c : ℝ
  --> H : ∀ (δ : ℝ), (δ * Lw t) ^ 2 ≤ 36e-4 → ∃ χ, St χ ∧ Kin χ ≤ (1 + 4 * (δ * Lw t) ^ 2) * Kin ψ + δ * a + 14 * (δ * Lw t) ^ 2 ∧ (1 - 0.621 * (δ * Lw t) ^ 2) * Vne t ψ + δ * b ≤ Vne (t + δ) χ ∧ Vee χ + enuc (t + δ) ≤ (1 + 1.34 * (δ * Lw t) ^ 2) * (Vee ψ + enuc t) + δ * c
  refine ⟨a-b+c, fun s hs => ?_⟩
  --> s : ℝ;  hs : ((s - t) * Lw t) ^ 2 ≤ 36e-4
  --> ⊢ curve s ≤ Kin ψ - Vne t ψ + (Vee ψ + enuc t) + (a - b + c) * (s - t) + Lw t ^ 2 * XX t ψ * (s - t) ^ 2
  obtain ⟨χ, h0, h1, h2, h3⟩ := H _ hs
  --> χ : Config 14 → ℝ;  h0 : St χ
  --> h1 : Kin χ ≤ (1 + 4 * ((s - t) * Lw t) ^ 2) * Kin ψ + (s - t) * a + 14 * ((s - t) * Lw t) ^ 2
  --> h2 : (1 - 0.621 * ((s - t) * Lw t) ^ 2) * Vne t ψ + (s - t) * b ≤ Vne (t + (s - t)) χ
  --> h3 : Vee χ + enuc (t + (s - t)) ≤ (1 + 1.34 * ((s - t) * Lw t) ^ 2) * (Vee ψ + enuc t) + (s - t) * c
  rw [add_sub_cancel] at h2 h3; unfold XX; /-> h2 : (1 - 0.621 * ((s - t) * Lw t) ^ 2) * Vne t ψ + (s - t) * b ≤ Vne s χ;  h3 : Vee χ + enuc s ≤ (1 + 1.34 * ((s - t) * Lw t) ^ 2) * (Vee ψ + enuc t) + (s - t) * c  ⊢ curve s ≤ … + Lw t ^ 2 * (4 * Kin ψ + 0.621 * Vne t ψ + 1.34 * (Vee ψ + enuc t) + 14) * (s - t) ^ 2 -/ linarith [curve_le s h0]
lemma usc {t} (ht : 3.7 ≤ t) : UpperSemicontinuousAt curve t := by
  intro y hy
  --> y : ℝ;  hy : curve t < y  ⊢ ∀ᶠ (x' : ℝ) in nhds t, (fun x1 x2 => curve x1 < x2) x' y
  obtain ⟨ψ, h, k⟩ : ∃ ψ, St ψ ∧ Kin ψ - Vne t ψ + (Vee ψ + enuc t) < y := by
    by_contra! h; /-> h : ∀ (ψ : Config 14 → ℝ), St ψ → y ≤ Kin ψ - Vne t ψ + (Vee ψ + enuc t)  ⊢ False -/ exact (le_curve h).not_gt hy
  obtain ⟨D, H⟩ := parab ht h
  --> D : ℝ
  --> H : ∀ (s : ℝ), ((s - t) * Lw t) ^ 2 ≤ 36e-4 → curve s ≤ Kin ψ - Vne t ψ + (Vee ψ + enuc t) + D * (s - t) + Lw t ^ 2 * XX t ψ * (s - t) ^ 2
  have a : ∀ᶠ s in nhds t, ((s-t) * Lw t)^2 < 0.0036 := ContinuousAt.eventually_lt (by fun_prop) (by fun_prop) (by norm_num)
  have b : ∀ᶠ s in nhds t, (Kin ψ - Vne t ψ + (Vee ψ + enuc t)) + D * (s-t) + Lw t^2 * XX t ψ * (s-t)^2 < y := ContinuousAt.eventually_lt (by fun_prop) (by fun_prop) (by simpa using k)
  filter_upwards [a, b] with s a b using (H s a.le).trans_lt b
def Low (τ β t E : ℝ) : Prop := ∀ ψ, St ψ → E ≤ τ * Kin ψ - β * Vne t ψ + (Vee ψ + enuc t)
lemma chord {a b η τ β γ Ea Eb : ℝ} (ha : 3.7 ≤ a) (ab : a < b) (hη : ((b-a) * Lw a)^2 ≤ 4*η) (η1 : η ≤ 0.0009)
    (τ0 : 0 ≤ τ) (β0 : 0 ≤ β) (γ0 : 0 ≤ γ) (hτ : γ*τ*(1+4*η) ≤ 1) (hβ : 1 ≤ γ*β*(1-0.621*η)) (hγ : γ*(1+1.34*η) ≤ 1)
    (A : Low τ β a Ea) (B : Low τ β b Eb) : IntervalIntegrable curve volume a b ∧
    (b-a) * (γ * ((Ea+Eb)/2 - τ*14*η)) ≤ ∫ t in a..b, curve t := by
  have ba := sub_pos.2 ab
  --> ba : 0 < b - a
  have key : ∀ t ∈ Set.Icc a b, γ * (Ea - τ*14*η) + γ * (Eb-Ea)/(b-a) * (t-a) ≤ curve t := by
    rintro t ⟨t1, t2⟩; refine le_curve fun ψ h => ?_
    --> t : ℝ;  t1 : a ≤ t;  t2 : t ≤ b;  ψ : Config 14 → ℝ;  h : St ψ
    --> ⊢ γ * (Ea - τ * 14 * η) + γ * (Eb - Ea) / (b - a) * (t - a) ≤ Kin ψ - Vne t ψ + (Vee ψ + enuc t)
    obtain ⟨D1, D2, D3, H⟩ := warp (ha.trans t1) h
    --> D1 D2 D3 : ℝ
    --> H : ∀ (δ : ℝ), (δ * Lw t) ^ 2 ≤ 36e-4 → ∃ χ, St χ ∧ Kin χ ≤ (1 + 4 * (δ * Lw t) ^ 2) * Kin ψ + δ * D1 + 14 * (δ * Lw t) ^ 2 ∧ (1 - 0.621 * (δ * Lw t) ^ 2) * Vne t ψ + δ * D2 ≤ Vne (t + δ) χ ∧ Vee χ + enuc (t + δ) ≤ (1 + 1.34 * (δ * Lw t) ^ 2) * (Vee ψ + enuc t) + δ * D3
    have L0 := Lw_pos (ha.trans t1)
    --> L0 : 0 < Lw t
    have L : ((b-a) * Lw t)^2 ≤ 4*η := le_trans (by gcongr; exact Lw_le ha t1) hη
    obtain ⟨n1, n2, n3⟩ := parts_nn t ψ
    --> n1 : 0 ≤ Kin ψ;  n2 : 0 ≤ Vne t ψ;  n3 : 0 ≤ Vee ψ + enuc t
    have K : ∀ s E, s ∈ Set.Icc a b → Low τ β s E → E ≤ (τ * Kin ψ - β * Vne t ψ + (Vee ψ + enuc t)) + (s-t) * (τ*D1-β*D2+D3) + ((s-t)*Lw t)^2 * (τ*(4*Kin ψ+14)+β*0.621*Vne t ψ+1.34*(Vee ψ + enuc t)) := by
      rintro s E ⟨s1, s2⟩ hE
      --> s E : ℝ;  s1 : a ≤ s;  s2 : s ≤ b;  hE : Low τ β s E
      have : (s-t)^2 ≤ (b-a)^2 := sq_le_sq' (by linarith) (by linarith)
      obtain ⟨χ, h0, h1, h2, h3⟩ := H (s-t) (by linarith [mul_le_mul_of_nonneg_right this (sq_nonneg (Lw t))])
      --> χ : Config 14 → ℝ;  h0 : St χ
      --> h1 : Kin χ ≤ (1 + 4 * ((s - t) * Lw t) ^ 2) * Kin ψ + (s - t) * D1 + 14 * ((s - t) * Lw t) ^ 2
      --> h2 : (1 - 0.621 * ((s - t) * Lw t) ^ 2) * Vne t ψ + (s - t) * D2 ≤ Vne (t + (s - t)) χ
      --> h3 : Vee χ + enuc (t + (s - t)) ≤ (1 + 1.34 * ((s - t) * Lw t) ^ 2) * (Vee ψ + enuc t) + (s - t) * D3
      rw [add_sub_cancel] at h2 h3
      --> h2 : (1 - 0.621 * ((s - t) * Lw t) ^ 2) * Vne t ψ + (s - t) * D2 ≤ Vne s χ
      --> h3 : Vee χ + enuc s ≤ (1 + 1.34 * ((s - t) * Lw t) ^ 2) * (Vee ψ + enuc t) + (s - t) * D3
      linarith [hE χ h0, mul_le_mul_of_nonneg_left h1 τ0, mul_le_mul_of_nonneg_left h2 β0]
    have k1 := mul_le_mul_of_nonneg_left (K a _ ⟨le_rfl, ab.le⟩ A) (sub_nonneg.2 t2)
    --> k1 : (b - t) * Ea ≤ (b - t) * (τ * Kin ψ - β * Vne t ψ + (Vee ψ + enuc t) + (a - t) * (τ * D1 - β * D2 + D3) + ((a - t) * Lw t) ^ 2 * (τ * (4 * Kin ψ + 14) + β * 0.621 * Vne t ψ + 1.34 * (Vee ψ + enuc t)))
    have k2 := mul_le_mul_of_nonneg_left (K b _ ⟨ab.le, le_rfl⟩ B) (sub_nonneg.2 t1)
    --> k2 : (t - a) * Eb ≤ (t - a) * (τ * Kin ψ - β * Vne t ψ + (Vee ψ + enuc t) + (b - t) * (τ * D1 - β * D2 + D3) + ((b - t) * Lw t) ^ 2 * (τ * (4 * Kin ψ + 14) + β * 0.621 * Vne t ψ + 1.34 * (Vee ψ + enuc t)))
    set X := τ*(4*Kin ψ+14)+β*0.621*Vne t ψ+1.34*(Vee ψ + enuc t) with eX
    have k3 : (t-a)*(b-t)*Lw t^2 * ((b-a)*X) ≤ η * ((b-a)*X) := mul_le_mul_of_nonneg_right (by linarith [sq_nonneg ((a+b-2*t)*Lw t)]) (by positivity)
    have k4 : (Eb-Ea)*(t-a)/(b-a) ≤ (τ * Kin ψ - β * Vne t ψ + (Vee ψ + enuc t)) + η*X - Ea := by
      rw [div_le_iff₀ ba]; /-> ⊢ (Eb - Ea) * (t - a) ≤ (τ * Kin ψ - β * Vne t ψ + (Vee ψ + enuc t) + η * X - Ea) * (b - a) -/ linarith
    rw [eX] at k4
    --> k4 : (Eb - Ea) * (t - a) / (b - a) ≤ … + η * (τ * (4 * Kin ψ + 14) + β * 0.621 * Vne t ψ + 1.34 * (Vee ψ + enuc t)) - Ea
    linear_combination γ * k4 + mul_le_mul_of_nonneg_right hτ n1 + mul_le_mul_of_nonneg_right hβ n2 + mul_le_mul_of_nonneg_right hγ n3
  have U : UpperSemicontinuous fun t => curve (max 3.7 t) := fun t => (usc (le_max_left _ _)).comp (by fun_prop : ContinuousAt (max (3.7:ℝ)) t)
  obtain ⟨C, hC⟩ := (U.upperSemicontinuousOn (Set.Icc a b)).bddAbove_of_isCompact isCompact_Icc
  --> C : ℝ;  hC : C ∈ upperBounds ((fun t => curve (max 3.7 t)) '' Set.Icc a b)
  have E : ∀ t ∈ Set.Icc a b, curve (max 3.7 t) = curve t := fun t h => by rw [max_eq_right (ha.trans h.1)]
  have I : IntervalIntegrable curve volume a b := by
    rw [intervalIntegrable_iff_integrableOn_Icc_of_le ab.le]
    --> ⊢ IntegrableOn curve (Set.Icc a b) volume
    refine integrable_of_le_of_le (g₂ := fun _ => C) (U.measurable.aestronglyMeasurable.congr (ae_restrict_of_forall_mem measurableSet_Icc E)) (ae_restrict_of_forall_mem measurableSet_Icc key)
      (ae_restrict_of_forall_mem measurableSet_Icc fun t h => hC ⟨t, h, E t h⟩) (Continuous.integrableOn_Icc (by fun_prop)) continuous_const.integrableOn_Icc
  refine ⟨I, le_of_eq_of_le ?_ (intervalIntegral.integral_mono_on ab.le (Continuous.intervalIntegrable (by fun_prop) _ _) I key)⟩
  --> ⊢ … = ∫ (u : ℝ) in a..b, γ * (Ea - τ * 14 * η) + γ * (Eb - Ea) / (b - a) * (u - a)
  simp (disch := exact Continuous.intervalIntegrable (by fun_prop) _ _) only [intervalIntegral.integral_add, intervalIntegral.integral_const_mul, intervalIntegral.integral_const, intervalIntegral.integral_comp_sub_right (fun x => x), integral_id, smul_eq_mul]
  --> ⊢ … = γ * ((b - a) * (Ea - τ * 14 * η)) + γ * (Eb - Ea) / (b - a) * (((b - a) ^ 2 - (a - a) ^ 2) / 2)
  field_simp; /-> ⊢ (b - a) ^ 2 * γ * (Ea + Eb - 2 * τ * 14 * η) = γ * ((b - a) ^ 2 * 2 * (Ea - τ * 14 * η) + (Eb - Ea) * ((b - a) ^ 2 - a ^ 2 * (1 - 1) ^ 2)) -/ ring
lemma cap {a b ψ} (ha : 3.7 ≤ a) (ab : a < b) (I : IntervalIntegrable curve volume a b) (h : St ψ) (hL : ((b-a) * Lw ((a+b)/2))^2 ≤ 0.01) :
    ∫ t in a..b, curve t ≤ (b-a) * (Kin ψ - Vne ((a+b)/2) ψ + (Vee ψ + enuc ((a+b)/2)) + ((b-a) * Lw ((a+b)/2))^2/12 * XX ((a+b)/2) ψ) := by
  obtain ⟨D, H⟩ := parab (t := (a+b)/2) (by linarith) h
  --> D : ℝ
  --> H : ∀ (s : ℝ), ((s - (a + b) / 2) * Lw ((a + b) / 2)) ^ 2 ≤ 36e-4 → curve s ≤ Kin ψ - Vne ((a + b) / 2) ψ + (Vee ψ + enuc ((a + b) / 2)) + D * (s - (a + b) / 2) + Lw ((a + b) / 2) ^ 2 * XX ((a + b) / 2) ψ * (s - (a + b) / 2) ^ 2
  refine (intervalIntegral.integral_mono_on ab.le I (Continuous.intervalIntegrable (by fun_prop) _ _) fun s hs => H s ?_).trans_eq ?_
  --> s : ℝ;  hs : s ∈ Set.Icc a b  ⊢ ((s - (a + b) / 2) * Lw ((a + b) / 2)) ^ 2 ≤ 36e-4
  · linarith [mul_nonneg (mul_nonneg (sub_nonneg.2 hs.1) (sub_nonneg.2 hs.2)) (sq_nonneg (Lw ((a+b)/2)))]
  --> ⊢ ∫ (u : ℝ) in a..b, … + D * (u - (a + b) / 2) + Lw ((a + b) / 2) ^ 2 * XX ((a + b) / 2) ψ * (u - (a + b) / 2) ^ 2 = (b - a) * (Kin ψ - Vne ((a + b) / 2) ψ + (Vee ψ + enuc ((a + b) / 2)) + …)
  simp (disch := exact Continuous.intervalIntegrable (by fun_prop) _ _) only [intervalIntegral.integral_add, intervalIntegral.integral_const_mul, intervalIntegral.integral_const, intervalIntegral.integral_comp_sub_right (fun x => x), intervalIntegral.integral_comp_sub_right (fun x => x^2), integral_id, integral_pow, smul_eq_mul]
  --> ⊢ (b - a) * (Kin ψ - Vne ((a + b) / 2) ψ) + ((b - a) * Vee ψ + (b - a) * enuc ((a + b) / 2)) + D * (((b - (a + b) / 2) ^ 2 - (a - (a + b) / 2) ^ 2) / 2) + … * (((b - (a + b) / 2) ^ (2 + 1) - (a - (a + b) / 2) ^ (2 + 1)) / (↑2 + 1)) = …
  ring
end B
end
end

-- Module Node
def Node.Facts : Prop :=
  (∀ «n» : ℕ, «n» < Numerics.«nN» → (Numerics.psd Numerics.«nM» fun «k» «l» : ℕ => (Numerics.«cC» «n» «k» «l»))) ∧
  (∀ «n» : ℕ, «n» < Numerics.«nN» → (∀ «k» : ℕ, «k» < Numerics.«nM» → ((((Numerics.«pst» (Numerics.«fg» «k»)) + (Numerics.«tn» (Numerics.«fy» «n» «k»))) ≤ … (the rest restates the numerics in Lean)
section
noncomputable section
namespace B
open QM Finset Real Numerics
def ff (n k : ℕ) (x : Space) : ℝ := ∑ i ∈ range (tn (fy n k)), fC n k i * rg n (nZ + (pst (fg k) + i)) x
@[fun_prop] lemma ff_tr (n k) : Trial (ff n k) := by unfold ff; /-> ⊢ Trial fun x => ∑ i ∈ range (tn (fy n k)), fC n k i * rg n (nZ + (pst (fg k) + i)) x -/ fun_prop
lemma ff_eq (F : Node.Facts) {n b i} (hn : n < nN) (hb : b < 10) (hi : i < tm (gty n b)) : ff n (kst b + i) = tf (gty n b) (Cn n b) i := by
  obtain ⟨g, a, e⟩ := F.2.2.1 n hn b hb
  --> g : gce b = b;  a : kst b + tm (gty n b) ≤ nM;  e : ∀ i < tm (gty n b), fg (kst b + i) = b
  have h := (F.2.1 n hn (kst b + i) (by omega)).2
  --> h : ∀ i_1 < tn (fy n (kst b + i)), rk n (nZ + (pst (fg (kst b + i)) + i_1)) = tcl (fy n (kst b + i)) (tK (fy n (kst b + i)) i_1) ∧ rc n (nZ + (pst (fg (kst b + i)) + i_1)) = gce (fg (kst b + i)) ∧ ∀ j < 3, rX n (nZ + (pst (fg (kst b + i)) + i_1)) j = tX (fy n (kst b + i)) i_1 j
  ext x; simp only [ff, fy, fC, e i hi, Nat.add_sub_cancel_left] at h ⊢
  --> x : Space
  --> h : ∀ i < tn (gty n b), rk n (nZ + (pst b + i)) = tcl (gty n b) (tK (gty n b) i) ∧ rc n (nZ + (pst b + i)) = gce b ∧ ∀ j < 3, rX n (nZ + (pst b + i)) j = tX (gty n b) i j
  --> ⊢ ∑ x_1 ∈ range (tn (gty n b)), tC (gty n b) i x_1 * rg n (nZ + (pst b + x_1)) x = tf (gty n b) (Cn n b) i x
  refine sc fun j hj => ?_
  --> j : ℕ;  hj : j < tn (gty n b)
  --> ⊢ tC (gty n b) i j * rg n (nZ + (pst b + j)) x = tC (gty n b) i j * tg (gty n b) (Cn n b) j x
  obtain ⟨p, q, r⟩ := h j hj
  --> p : rk n (nZ + (pst b + j)) = tcl (gty n b) (tK (gty n b) j);  q : rc n (nZ + (pst b + j)) = gce b
  --> r : ∀ j_1 < 3, rX n (nZ + (pst b + j)) j_1 = tX (gty n b) j j_1
  simp only [rg, tg, Cn, pt_add]; /-> ⊢ tC (gty n b) i j * gs (re n (nZ + (pst b + j))) (pt (rx n (nZ + (pst b + j)))) x = tC (gty n b) i j * gs (te (gty n b) j) (pt fun k => tX (gty n b) j k + cx n b k) x -/ simp (disch := omega) only [re, te, pt, rx, p, q, r, g]
lemma ff_sum (F : Node.Facts) {n} (hn : n < nN) (y g : ℕ → ℝ) :
    ∑ r ∈ range (dim 10), (∑ k ∈ range nM, if pst (fg k) ≤ r ∧ r < pst (fg k) + tn (fy n k) then fC n k (r - pst (fg k)) * y k else 0) * g r =
    ∑ k ∈ range nM, y k * ∑ i ∈ range (tn (fy n k)), fC n k i * g (pst (fg k) + i) := by
  simp only [sum_mul]; rw [sum_comm]; refine sc fun k hk => ?_
  --> k : ℕ;  hk : k < nM
  --> ⊢ ∑ x ∈ range (dim 10), (if pst (fg k) ≤ x ∧ x < pst (fg k) + tn (fy n k) then fC n k (x - pst (fg k)) * y k else 0) * g x = …
  rw [ind (F.2.1 n hn k hk).1 (fun i => fC n k i * y k), mul_sum]; /-> ⊢ ∑ i ∈ range (tn (fy n k)), fC n k i * y k * g (pst (fg k) + i) = ∑ i ∈ range (tn (fy n k)), y k * (fC n k i * g (pst (fg k) + i)) -/ exact sc fun _ _ => by ring
lemma qo (n) (a b x : ℕ → ℝ) : quad n (fun k l => a k * b l) x = (∑ k ∈ range n, x k * a k) * ∑ k ∈ range n, x k * b k := by
  rw [sum_mul_sum]; exact sc fun _ _ => sc fun _ _ => by ring
def mo (n j : ℕ) (x : Space) : ℝ := ∑ k ∈ range nM, mL n k j * ff n k x
@[fun_prop] lemma mo_tr (n j) : Trial (mo n j) := by unfold mo; /-> ⊢ Trial fun x => ∑ k ∈ range nM, mL n k j * ff n k x -/ fun_prop
lemma one_body (B : Base.Facts) (P : Pot.Facts) (F : Node.Facts) {n} (hn : n < nN) {u} (hu : Test u) :
    efer n * (∫ x, u x^2) + par 0 * ∑ c ∈ range 5, Zn c * ∫ x, 1/‖x - Rn (tt n) c‖ * u x^2 ≤
    tau * ((∫ x, 1 * gradSq u x) / 2) + (∫ x, Ref n x * u x^2) +
    ∑ b ∈ range 4, ∑ p ∈ range (tm (gty n (6+b))), ∑ q ∈ range (tm (gty n (6+b))), sU (gty n (6+b)) p q * ((∫ x, tf (gty n (6+b)) (Cn n (6+b)) p x * u x) * ∫ x, tf (gty n (6+b)) (Cn n (6+b)) q x * u x)
    + ∑ j ∈ range nJ, (∫ x, mo n j x * u x) * ∫ x, mo n j x * u x := by
  have T := hu.trial
  --> T : Trial u
  let m := fun k => ∫ x, ff n k x * u x
  let c := fun r => ∑ l ∈ range nM, m l * xX n l r
  have G := goerisch F.2.2.2.2.1 n c T
  --> G : ((af (par 1) (fun x => par 2 + Vg n x) (fun x => u x - cmb n (fun r => c r * mk (r < nF)) x) fun x => u x - cmb n (fun r => c r * mk (r < nF)) x) + 2 * ∑ r ∈ range nR, c r * mk (nZ ≤ r) * ∫ (x : Space), rg n r x * u x) - ∑ r ∈ range nR, c r * ∑ s ∈ range (r + 1), gG n r s * c s ≤ af (par 1) (fun x => par 2 + Vg n x) u u + par 3 * Tk u u + posi (par 4) * ∫ (x : Space), u x ^ 2
  have Bs := base_trial B P hn (u := fun x => u x - cmb n (fun r => c r * mk (r < nF)) x) (by fun_prop)
  have H : 0 ≤ quad nM (fun k l => cC n k l) m := F.1 n hn m
  simp only [cC, quad_add, quad_sub, quad_sum, qo, quad_mul] at H
  --> H : 0 ≤ ∑ a ∈ range 4, quad nM (uU n (6 + a)) m + ∑ x ∈ range nJ, (∑ k ∈ range nM, m k * mL n k x) * ∑ k ∈ range nM, m k * mL n k x + 2 * quad nM (yY n) m - ∑ x ∈ range nR, (∑ k ∈ range nM, m k * xX n k x) * ∑ k ∈ range nM, m k * gX n x k - ∑ x ∈ range 6, lam x * ∑ x_1 ∈ range (tm (gty n x)), (∑ k ∈ range nM, m k * fD n k (kst x + x_1)) * ∑ k ∈ range nM, m k * fD n k (kst x + x_1)
  have e1 : ∀ b < 4, quad nM (fun k l => uU n (6+b) k l) m = ∑ p ∈ range (tm (gty n (6+b))), ∑ q ∈ range (tm (gty n (6+b))), sU (gty n (6+b)) p q * ((∫ x, tf (gty n (6+b)) (Cn n (6+b)) p x * u x) * ∫ x, tf (gty n (6+b)) (Cn n (6+b)) q x * u x) := fun b hb => by
    --> b : ℕ;  hb : b < 4  ⊢ quad nM (fun k l => uU n (6 + b) k l) m = …
    have h : 6+b < 10 := by omega
    generalize 6+b = b at h
    --> hb : b✝ < 4;  h : b < 10
    --> ⊢ quad nM (fun k l => uU n b k l) m = ∑ p ∈ range (tm (gty n b)), ∑ q ∈ range (tm (gty n b)), sU (gty n b) p q * ((∫ (x : Space), tf (gty n b) (Cn n b) p x * u x) * ∫ (x : Space), tf (gty n b) (Cn n b) q x * u x)
    have a := (F.2.2.1 n hn b h).2.1
    --> a : kst b + tm (gty n b) ≤ nM
    refine Eq.trans (sc fun k _ => ?_) ((ind a (fun p => ∑ q ∈ range (tm (gty n b)), sU (gty n b) p q * m (kst b + q)) m).trans (sc fun p hp => ?_))
    --> k : ℕ;  x✝ : k < nM
    --> ⊢ ∑ j ∈ range nM, m k * (fun k l => uU n b k l) k j * m j = (if kst b ≤ k ∧ k < kst b + tm (gty n b) then ∑ q ∈ range (tm (gty n b)), sU (gty n b) (k - kst b) q * m (kst b + q) else 0) * m k
    · simp only [uU]; split_ifs with z
      --> z : kst b ≤ k ∧ k < kst b + tm (gty n b)
      --> ⊢ ∑ j ∈ range nM, (m k * if (kst b ≤ k ∧ k < kst b + tm (gty n b)) ∧ kst b ≤ j ∧ j < kst b + tm (gty n b) then sU (gty n b) (k - kst b) (j - kst b) else 0) * m j = (∑ q ∈ range (tm (gty n b)), …) * m k
      · rw [← ind a, sum_mul]; refine sc fun l _ => ?_; simp only [z, true_and]; /-> l : ℕ;  x✝ : l < nM  ⊢ (m k * if kst b ≤ l ∧ l < kst b + tm (gty n b) then sU (gty n b) (k - kst b) (l - kst b) else 0) * m l = (if kst b ≤ l ∧ l < kst b + tm (gty n b) then sU (gty n b) (k - kst b) (l - kst b) else 0) * m l * m k -/ ring
      --> z : ¬(kst b ≤ k ∧ k < kst b + tm (gty n b))
      --> ⊢ ∑ j ∈ range nM, (m k * if (kst b ≤ k ∧ k < kst b + tm (gty n b)) ∧ kst b ≤ j ∧ j < kst b + tm (gty n b) then sU (gty n b) (k - kst b) (j - kst b) else 0) * m j = 0 * m k
      simp only [z]; /-> ⊢ ∑ x ∈ range nM, (m k * if False ∧ kst b ≤ x ∧ x < kst b + tm (gty n b) then sU (gty n b) (k - kst b) (x - kst b) else 0) * m x = 0 * m k -/ simp
    --> p : ℕ;  hp : p < tm (gty n b)
    --> ⊢ (∑ q ∈ range (tm (gty n b)), sU (gty n b) p q * m (kst b + q)) * m (kst b + p) = …
    rw [sum_mul]; refine sc fun q hq => ?_; simp only [m, ff_eq F hn h hp, ff_eq F hn h hq]; /-> q : ℕ;  hq : q < tm (gty n b)  ⊢ (sU (gty n b) p q * …) * ∫ (x : Space), tf (gty n b) (Cn n b) p x * u x = sU (gty n b) p q * ((∫ (x : Space), tf (gty n b) (Cn n b) p x * u x) * ∫ (x : Space), tf (gty n b) (Cn n b) q x * u x) -/ ring
  have e2 : ∀ j, ∑ k ∈ range nM, m k * mL n k j = ∫ x, mo n j x * u x := fun j => by
    --> j : ℕ  ⊢ ∑ k ∈ range nM, m k * mL n k j = ∫ (x : Space), mo n j x * u x
    unfold mo; rw [ilin _ _ _ _ (by intros; fun_prop)]; /-> ⊢ ∑ k ∈ range nM, m k * mL n k j = ∑ i ∈ range nM, mL n i j * ∫ (x : Space), ff n i x * u x -/ exact sc fun _ _ => mul_comm _ _
  have e3 : ∀ r, ∑ l ∈ range nM, m l * gX n r l = ∑ s ∈ range (r+1), gG n r s * c s := fun r => by
    --> r : ℕ  ⊢ ∑ l ∈ range nM, m l * gX n r l = ∑ s ∈ range (r + 1), gG n r s * c s
    simp only [gX, c, mul_sum]; rw [sum_comm]; /-> ⊢ ∑ y ∈ range (r + 1), ∑ x ∈ range nM, m x * (gG n r y * xX n x y) = ∑ x ∈ range (r + 1), ∑ i ∈ range nM, gG n r x * (m i * xX n i x) -/ simp only [mul_left_comm]
  have e4 : ∑ r ∈ range nR, c r * mk (nZ ≤ r) * (∫ x, rg n r x * u x) = quad nM (fun k l => yY n k l) m := by
    rw [nR, sum_range_add, sum_eq_zero fun r h => by simp [mk, (mem_range.1 h).not_ge], zero_add]
    --> ⊢ ∑ x ∈ range (dim 10), c (nZ + x) * mk (nZ ≤ nZ + x) * ∫ (x_1 : Space), rg n (nZ + x) x_1 * u x_1 = quad nM (fun k l => yY n k l) m
    simp only [mk, Nat.le_add_right, if_true, mul_one, c, sum_mul, mul_assoc, quad]
    --> ⊢ ∑ x ∈ range (dim 10), ∑ x_1 ∈ range nM, m x_1 * (xX n x_1 (nZ + x) * ∫ (x_2 : Space), rg n (nZ + x) x_2 * u x_2) = ∑ x ∈ range nM, ∑ x_1 ∈ range nM, m x * (yY n x x_1 * m x_1)
    rw [sum_comm, sum_comm (s := range nM) (t := range nM)]; refine sc fun l _ => ?_
    --> l : ℕ;  x✝ : l < nM
    --> ⊢ ∑ x ∈ range (dim 10), m l * (xX n l (nZ + x) * ∫ (x_1 : Space), rg n (nZ + x) x_1 * u x_1) = ∑ x ∈ range nM, m x * (yY n x l * m l)
    simp only [← mul_sum, xX, Nat.not_lt.2 (Nat.le_add_right _ _), if_false, Nat.add_sub_cancel_left]
    --> ⊢ m l * ∑ i ∈ range (dim 10), (∑ x ∈ range nM, if pst (fg x) ≤ i ∧ i < pst (fg x) + tn (fy n x) then fC n x (i - pst (fg x)) * yY n x l else 0) * ∫ (x : Space), rg n (nZ + i) x * u x = …
    rw [ff_sum F hn, mul_sum]; refine sc fun k _ => ?_
    --> k : ℕ;  x✝ : k < nM
    --> ⊢ m l * (yY n k l * ∑ i ∈ range (tn (fy n k)), fC n k i * ∫ (x : Space), rg n (nZ + (pst (fg k) + i)) x * u x) = m k * (yY n k l * m l)
    rw [← ilin _ _ _ _ (by intros; fun_prop)]; show m l * (_ * m k) = _; /-> ⊢ m l * (yY n k l * m k) = m k * (yY n k l * m l) -/ ring
  have e5 : ∀ k < nM, ∑ l ∈ range nM, m l * fD n l k = ∫ x, ff n k x * (u x - cmb n (fun r => c r * mk (r < nF)) x) := fun k hk => by
    --> k : ℕ;  hk : k < nM
    --> ⊢ ∑ l ∈ range nM, m l * fD n l k = ∫ (x : Space), ff n k x * (u x - cmb n (fun r => c r * mk (r < nF)) x)
    have a : ∀ x, cmb n (fun r => c r * mk (r < nF)) x = ∑ r ∈ range nF, c r * rg n r x := fun x => by
      --> x : Space  ⊢ cmb n (fun r => c r * mk (r < nF)) x = ∑ r ∈ range nF, c r * rg n r x
      rw [cmb, nR, nZ, add_assoc, sum_range_add]; simp only [mk, Nat.not_lt.2 (Nat.le_add_right _ _), if_false, mul_zero, zero_mul, sum_const_zero, add_zero]
      --> ⊢ ∑ x_1 ∈ range nF, (c x_1 * if x_1 < nF then 1 else 0) * rg n x_1 x = ∑ r ∈ range nF, c r * rg n r x
      exact sc fun r h => by simp [h]
    simp (disch := fun_prop) only [fD, mul_sub, integral_sub, sum_sub_distrib]; congr 1
    --> ⊢ ∑ x ∈ range nM, m x * dl k x = ∫ (a : Space), ff n k a * u a
    · simp [dl, hk, m]
    --> ⊢ ∑ x ∈ range nM, m x * ∑ s ∈ range nF, fF n k s * xX n x s = ∫ (a : Space), ff n k a * cmb n (fun r => c r * mk (r < nF)) a
    simp only [a, ff]; rw [integral_sum_mul_sum _ _ _ _ (by intros; fun_prop), sum_comm]
    --> ⊢ … = ∑ y ∈ range nF, ∑ x ∈ range (tn (fy n k)), (fC n k x * ∫ (x_1 : Space), rg n (nZ + (pst (fg k) + x)) x_1 * rg n y x_1) * c y
    simp only [gS_eq, ← sum_mul]; simp only [c, mul_sum]; rw [sum_comm]; /-> ⊢ ∑ y ∈ range nF, ∑ x ∈ range nM, m x * (fF n k y * xX n x y) = ∑ x ∈ range nF, ∑ i ∈ range nM, (∑ i ∈ range (tn (fy n k)), fC n k i * gS n (nZ + (pst (fg k) + i)) x) * (m i * xX n i x) -/ simp only [fF, fS, mul_left_comm]
  rw [sc e1] at H; simp only [e2, e3] at H
  rw [sc (n := 6) (g := fun c => lam c * ∑ i ∈ range (tm (gty n c)), (∑ l ∈ range nM, m l * fD n l (kst c + i)) * ∑ l ∈ range nM, m l * fD n l (kst c + i)) fun b hb => by
    --> b : ℕ;  hb : b < 6
    --> ⊢ bA (bty b) * 6 * bL (bty b) * ∑ k ∈ range (tm (bty b + dim 1)), (∫ (x : Space), tf (bty b + dim 1) (Cn n b) k x * (u x - cmb n (fun r => c r * mk (r < nF)) x)) ^ 2 = lam b * ∑ i ∈ range (tm (gty n b)), (∑ l ∈ range nM, m l * fD n l (kst b + i)) * ∑ l ∈ range nM, m l * fD n l (kst b + i)
    have a := (F.2.2.1 n hn b (by omega)).2.1
    --> a : kst b + tm (gty n b) ≤ nM
    rw [← (F.2.2.2.1 n hn).1 b hb]; refine congrArg _ (sc fun i hi => ?_)
    --> i : ℕ;  hi : i < tm (gty n b)  ⊢ (∫ (x : Space), tf (gty n b) (Cn n b) i x * …) ^ 2 = …
    rw [e5 _ (by omega), ff_eq F hn (by omega) hi, pow_two]] at Bs
  --> Bs : 0 ≤ ((par 1 * Tk (fun x => u x - cmb n (fun r => c r * mk (r < nF)) x) fun x => u x - cmb n (fun r => c r * mk (r < nF)) x) + ∫ (x : Space), (par 2 + Vg n x) * ((u x - cmb n (fun r => c r * mk (r < nF)) x) * (u x - cmb n (fun r => c r * mk (r < nF)) x))) + ∑ i ∈ range 6, lam i * ∑ i_1 ∈ range (tm (gty n i)), (∑ l ∈ range nM, m l * fD n l (kst i + i_1)) * ∑ l ∈ range nM, m l * fD n l (kst i + i_1)
  have e6 : ∫ x, (par 2 + Vg n x) * (u x * u x) = par 2 * (∫ x, u x^2) + ∫ x, Vg n x * u x^2 := by
    simp (disch := fun_prop) only [← pow_two, add_mul, integral_add, integral_const_mul]
  rw [af, af, e4, e6, Tk_self T] at G
  --> G : ((par 1 * Tk … …) + ∫ (x : Space), (par 2 + Vg n x) * ((u x - cmb n (fun r => c r * mk (r < nF)) x) * (u x - cmb n (fun r => c r * mk (r < nF)) x))) + 2 * quad nM (fun k l => yY n k l) m - … ≤ par 1 * ((∫ (x : Space), gradSq u x) / 2) + ((par 2 * ∫ (x : Space), u x ^ 2) + ∫ (x : Space), Vg n x * u x ^ 2) + par 3 * ((∫ (x : Space), gradSq u x) / 2) + …
  simp only [efer, tau, one_mul]; /-> ⊢ ((∑ c ∈ range 5, v0 n c - par 2 - posi (par 4)) * ∫ (x : Space), u x ^ 2) + … ≤ ((par 1 + par 3 + 8 * ∑ c ∈ range 5, posi (hard 0 c)) * ((∫ (x : Space), gradSq u x) / 2) + ∫ (x : Space), Ref n x * u x ^ 2) + … + … -/ linarith! [Vlow P hn hu]
lemma node_low (F0 : Rint.Facts) (F1 : Loc.Facts) (F2 : Pt.Facts) (B : Base.Facts) (P : Pot.Facts) (F : Node.Facts) {n} (hn : n < nN) : Low tau (par 0) (tt n) (lowE n) := by
  intro ψ h
  --> ψ : Config 14 → ℝ;  h : St ψ  ⊢ lowE n ≤ tau * Kin ψ - par 0 * Vne (tt n) ψ + (Vee ψ + enuc (tt n))
  have R := h.1.trial.rapid
  --> R : Rapid ψ
  have L := fun (i : Fin 14) (_ : i ∈ univ) =>
    (((Slice.one i).lifts_sq R).const_mul (efer n) |>.add ((Slice.Lifts.sum (range 5) fun c _ => ((Slice.one i).lifts_mean R (v := fun x => 1/‖x - Rn (tt n) c‖) (by fun_prop)).const_mul (Zn c)).const_mul (par 0))).le
    (((lifts_gradSq h.1 i (w := fun _ => 1) (by fun_prop)).div_const 2).const_mul tau |>.add ((Slice.one i).lifts_mean R (Ref_tr n).weight)
      |>.add (Slice.Lifts.sum (range 4) fun b _ => Slice.Lifts.sum (range (tm (gty n (6+b)))) fun p _ => Slice.Lifts.sum (range (tm (gty n (6+b)))) fun q _ =>
        ((Slice.one i).lifts_overlaps R (tf_tr (gty n (6+b)) (Cn n (6+b)) p).weight (tf_tr (gty n (6+b)) (Cn n (6+b)) q).weight).const_mul (sU (gty n (6+b)) p q))
      |>.add (Slice.Lifts.sum (range nJ) fun j _ => (Slice.one i).lifts_overlaps R (mo_tr n j).weight (mo_tr n j).weight))
    fun x => one_body B P F hn ((Slice.one i).test h.1 x)
  replace L := sum_le_sum L
  have g : ∀ (i : Fin 14) x, (Slice.one i).get x = x i := fun _ _ => rfl
  have r : ∀ (i : Fin 14) f g, (Slice.one i).rdm ψ f g = rdm₁ ψ i f g := by simp
  simp only [g, r, one_mul, h.2.2, sum_add_distrib, ← mul_sum, sum_comm (s := (univ : Finset (Fin 14))) (t := range 4), sum_comm (s := (univ : Finset (Fin 14))) (t := range nJ), sum_comm (s := (univ : Finset (Fin 14))) (t := range (tm _)), sum_const, card_univ, Fintype.card_fin, nsmul_eq_mul] at L
  have M : ∑ j ∈ range nJ, ∑ i, rdm₁ ψ i (mo n j) (mo n j) ≤ 2 * mT n := by
    refine (sl (g := fun j => 2 * ∫ y, mo n j y^2) fun j _ => ?_).trans_eq ?_
    --> j : ℕ;  x✝ : j < nJ  ⊢ ∑ i, rdm₁ ψ i (mo n j) (mo n j) ≤ 2 * ∫ (y : Space), mo n j y ^ 2
    · rw [sum_by_spin 7]; /-> ⊢ ∑ s ∈ range 2, ∑ i with spin 7 i = s, rdm₁ ψ i (mo n j) (mo n j) ≤ 2 * ∫ (y : Space), mo n j y ^ 2 -/ exact (sl fun s _ => spinRdm₁_le s h.2.1 R (mo_tr n j).rapid).trans_eq (by simp [h.2.2])
    --> ⊢ ∑ i ∈ range nJ, 2 * ∫ (y : Space), mo n i y ^ 2 = 2 * mT n
    have : ∀ j y, mo n j y = ∑ r ∈ range (dim 10), mC n r j * rg n (nZ+r) y := fun j y => (ff_sum F hn (mL n · j) fun r => rg n (nZ+r) y).symm
    rw [← mul_sum]; congr 1; simp only [mT, mul_sum, sum_comm (s := range (dim 10)) (t := range nJ)]; simp only [this, pow_two]
    --> ⊢ ∑ x ∈ range nJ, ∫ (y : Space), (∑ r ∈ range (dim 10), mC n r x * rg n (nZ + r) y) * ∑ r ∈ range (dim 10), mC n r x * rg n (nZ + r) y = ∑ y ∈ range nJ, ∑ x ∈ range (dim 10), ∑ x_1 ∈ range (dim 10), gS n (nZ + x) (nZ + x_1) * (mC n x y * mC n x_1 y)
    refine sc fun j _ => ?_; rw [integral_sum_mul_sum _ _ _ _ (by intros; /-> j : ℕ;  x✝ : j < nJ;  a✝¹ : i✝ ∈ range (dim 10);  a✝ : j✝ ∈ range (dim 10)  ⊢ Integrable (fun x => rg n (nZ + i✝) x * rg n (nZ + j✝) x) volume -/ fun_prop)]
    --> j : ℕ;  x✝ : j < nJ
    --> ⊢ ∑ i ∈ range (dim 10), ∑ j_1 ∈ range (dim 10), (mC n i j * ∫ (x : Space), rg n (nZ + i) x * rg n (nZ + j_1) x) * mC n j_1 j = ∑ x ∈ range (dim 10), ∑ x_1 ∈ range (dim 10), gS n (nZ + x) (nZ + x_1) * (mC n x j * mC n x_1 j)
    exact sc fun _ _ => sc fun _ _ => by rw [gS_eq]; /-> x✝² : x✝³ < dim 10;  x✝ : x✝¹ < dim 10  ⊢ mC n x✝³ j * gS n (nZ + x✝³) (nZ + x✝¹) * mC n x✝¹ j = gS n (nZ + x✝³) (nZ + x✝¹) * (mC n x✝³ j * mC n x✝¹ j) -/ ring
  have V := vee_low F0 F1 F2 P hn (F.2.2.2.1 n hn).2 h
  --> V : (∑ i, ∫ (x : Config 14), Ref n (x i) * ψ x ^ 2) - onsE n + ∑ b ∈ range 4, (sE (gty n (6 + b)) + ∑ p ∈ range (tm (gty n (6 + b))), ∑ q ∈ range (tm (gty n (6 + b))), sU (gty n (6 + b)) p q * ∑ i, rdm₁ ψ i (tf (gty n (6 + b)) (Cn n (6 + b)) p) (tf (gty n (6 + b)) (Cn n (6 + b)) q)) ≤ Vee ψ
  rw [sum_add_distrib] at V; push_cast at L; simp only [lowE, Kin, Vne]; linarith
end B
end
end

-- Module Gem
section
noncomputable section
namespace B.Gem
open QM QM.CI Finset
def pa (p : ℕ) : ℕ := if p % 2 = 0 then p+1 else p-1
def wc (c : ℕ → ℝ) (p : ℕ) : ℝ := if p % 2 = 0 then c (p/2) else -c (p/2)
def GG (M : ℕ) (c : ℕ → ℝ) : Module.End ℝ CI.Vec := ∑ a ∈ range M, c a • (cre (2*a) * cre (2*a+1))
def CC (c : ℕ → ℝ) (p : ℕ) : Module.End ℝ CI.Vec := wc c p • cre (pa p)
def AA (c : ℕ → ℝ) (p r : ℕ) : ℝ := if r = pa p then wc c p else 0
def gg (x : ℕ → ℝ) (p q : ℕ) : ℝ := if p = q then x (p/2) else 0
lemma aC (c p r u) : ann r (CC c p u) = AA c p r • u - CC c p (ann r u) := by
  simp [CC, AA, ann_cre, smul_sub]
lemma aG {M p} (h : p < 2*M) (c u) : ann p (GG M c u) = CC c p u + GG M c (ann p u) := by
  have : ∀ a, ann p (c a • cre (2*a) (cre (2*a+1) u)) = (if a = p/2 then CC c p u else 0) + c a • cre (2*a) (cre (2*a+1) (ann p u)) := fun a => by
    --> a : ℕ
    --> ⊢ (ann p) (c a • (cre (2 * a)) ((cre (2 * a + 1)) u)) = (if a = p / 2 then (CC c p) u else 0) + c a • (cre (2 * a)) ((cre (2 * a + 1)) ((ann p) u))
    simp only [map_smul, ann_cre, map_sub]
    --> ⊢ c a • ((if p = 2 * a then (cre (2 * a + 1)) u else 0) - ((cre (2 * a)) (if p = 2 * a + 1 then u else 0) - …)) = (if a = p / 2 then (CC c p) u else 0) + c a • (cre (2 * a)) ((cre (2 * a + 1)) ((ann p) u))
    by_cases h1 : p = 2*a
    --> h1 : p = 2 * a
    · subst h1; /-> h : 2 * a < 2 * M  ⊢ c a • ((if 2 * a = 2 * a then (cre (2 * a + 1)) u else 0) - ((cre (2 * a)) (if 2 * a = 2 * a + 1 then u else 0) - (cre (2 * a)) ((cre (2 * a + 1)) ((ann (2 * a)) u)))) = (if a = 2 * a / 2 then (CC c (2 * a)) u else 0) + c a • (cre (2 * a)) ((cre (2 * a + 1)) ((ann (2 * a)) u)) -/ simp [CC, wc, pa]
    --> h1 : ¬p = 2 * a
    by_cases h2 : p = 2*a+1
    --> h2 : p = 2 * a + 1
    · subst h2; simp [CC, wc, pa, show (2*a+1)/2 = a by omega]; /-> h : 2 * a + 1 < 2 * M;  h1 : ¬2 * a + 1 = 2 * a  ⊢ c a • ((cre (2 * a)) ((cre (2 * a + 1)) ((ann (2 * a + 1)) u)) - (cre (2 * a)) u) = -(c a • (cre (2 * a)) u) + c a • (cre (2 * a)) ((cre (2 * a + 1)) ((ann (2 * a + 1)) u)) -/ module
    --> h2 : ¬p = 2 * a + 1
    simp [h1, h2, show a ≠ p/2 by omega]
  simp only [GG, LinearMap.sum_apply, LinearMap.smul_apply, Module.End.mul_apply, map_sum, this, sum_add_distrib, sum_ite_eq']
  --> ⊢ (if p / 2 ∈ range M then (CC c p) u else 0) + ∑ x ∈ range M, c x • (cre (2 * x)) ((cre (2 * x + 1)) ((ann p) u)) = (CC c p) u + ∑ x ∈ range M, c x • (cre (2 * x)) ((cre (2 * x + 1)) ((ann p) u))
  rw [if_pos (mem_range.2 (by omega))]
def Z (M : ℕ) (c : ℕ → ℝ) (u : CI.Vec) : Prop := ∀ p < 2*M, c (p/2) ≠ 0 → ann p u = 0
lemma Z.an {M c u} (h : Z M c u) (q) : Z M c (ann q u) := fun p a b => by rw [ann_ann, h p a b]; /-> ⊢ -(ann q) 0 = 0 -/ simp
lemma pa2 (p) : pa p / 2 = p/2 := by unfold pa; split_ifs <;> omega
lemma palt {p M} (h : p < 2*M) : pa p < 2*M := by have := pa2 p; /-> this : pa p / 2 = p / 2 -/ omega
lemma CC0 {c : ℕ → ℝ} {p} (h : c (p/2) = 0) : CC c p = 0 := by simp [CC, wc, h]
lemma dC {M p} (h : p < 2*M) (c u w) : dot (2*M) (CC c p u) w = wc c p * dot (2*M) u (ann (pa p) w) := by simp [CC, dot_cre (palt h)]
lemma dG (M c u w) : dot (2*M) (GG M c u) w = ∑ a ∈ range M, c a * dot (2*M) u (ann (2*a+1) (ann (2*a) w)) := by
  simp only [GG, LinearMap.sum_apply, map_sum]; refine sc fun a h => ?_
  --> a : ℕ;  h : a < M  ⊢ ((dot (2 * M)) ((c a • (cre (2 * a) * cre (2 * a + 1))) u)) w = …
  simp [dot_cre (by omega : 2*a < 2*M), dot_cre (by omega : 2*a+1 < 2*M)]
lemma step {M c u} (N : ∑ a ∈ range M, c a^2 = 1) (z : Z M c u) (n1 : dot (2*M) u u = 1) :
    dot (2*M) (GG M c u) (GG M c u) = 1 ∧ ∀ p < 2*M, ∀ q < 2*M,
    dot (2*M) (ann p (GG M c u)) (ann q (GG M c u)) = dot (2*M) (ann p u) (ann q u) + gg (c ·^2) p q ∧ ∀ r < 2*M, ∀ s < 2*M,
    dot (2*M) (ann r (ann p (GG M c u))) (ann s (ann q (GG M c u))) = dot (2*M) (ann r (ann p u)) (ann s (ann q u)) + AA c p r * AA c q s
      + gg (c ·^2) p q * dot (2*M) (ann r u) (ann s u) + gg (c ·^2) r s * dot (2*M) (ann p u) (ann q u)
      - gg (c ·^2) p s * dot (2*M) (ann r u) (ann q u) - gg (c ·^2) r q * dot (2*M) (ann p u) (ann s u) := by
  have zc : ∀ {w}, Z M c w → ∀ p < 2*M, wc c p = 0 ∨ ann (pa p) w = 0 := fun z p h => by
    --> z : Z M c w✝;  p : ℕ;  h : p < 2 * M  ⊢ wc c p = 0 ∨ (ann (pa p)) w✝ = 0
    by_cases k : c (p/2) = 0; left; simp [wc, k]; /-> k : ¬c (p / 2) = 0 -/ exact .inr (z _ (palt h) (by rwa [pa2]))
  have zg : ∀ {w}, Z M c w → ∀ a < M, c a = 0 ∨ ann (2*a) w = 0 ∧ ann (2*a+1) w = 0 := fun z a h => or_iff_not_imp_left.2 fun k =>
    ⟨z _ (by omega) (by simpa using k), z _ (by omega) (by rwa [show (2*a+1)/2 = a by omega])⟩
  have c0 : ∀ p v, p < 2*M → dot (2*M) (CC c p v) u = 0 := fun p v h => by rw [dC h]; /-> p : ℕ;  v : Vec;  h : p < 2 * M  ⊢ wc c p * ((dot (2 * M)) v) ((ann (pa p)) u) = 0 -/ rcases zc z p h with k | k <;> simp [k]
  have g0 : ∀ v, dot (2*M) (GG M c v) u = 0 := fun v => by rw [dG]; refine sum_eq_zero fun a h => ?_; /-> v : Vec;  a : ℕ;  h : a ∈ range M  ⊢ c a * ((dot (2 * M)) v) ((ann (2 * a + 1)) ((ann (2 * a)) u)) = 0 -/ rcases zg z a (mem_range.1 h) with k | k <;> simp [k]
  have cc : ∀ p q v w, p < 2*M → Z M c w → dot (2*M) (CC c p v) (CC c q w) = gg (c ·^2) p q * dot (2*M) v w := fun p q v w h z => by
    --> p q : ℕ;  v w : Vec;  h : p < 2 * M;  z : Z M c w
    --> ⊢ ((dot (2 * M)) ((CC c p) v)) ((CC c q) w) = gg (fun x => c x ^ 2) p q * ((dot (2 * M)) v) w
    have e : gg (c ·^2) p q = wc c p * AA c q (pa p) := by
      simp only [gg, AA, show pa p = pa q ↔ p = q by unfold pa; /-> ⊢ ((if p % 2 = 0 then p + 1 else p - 1) = if q % 2 = 0 then q + 1 else q - 1) ↔ p = q -/ split_ifs <;> omega]
      --> ⊢ (if p = q then c (p / 2) ^ 2 else 0) = wc c p * if p = q then wc c q else 0
      split_ifs with k; swap; simp; subst k; unfold wc; /-> ⊢ c (p / 2) ^ 2 = (if p % 2 = 0 then c (p / 2) else -c (p / 2)) * if p % 2 = 0 then c (p / 2) else -c (p / 2) -/ split_ifs <;> ring
    rw [dC h, aC, e]; /-> ⊢ wc c p * ((dot (2 * M)) v) (AA c q (pa p) • w - (CC c q) ((ann (pa p)) w)) = wc c p * AA c q (pa p) * ((dot (2 * M)) v) w -/ rcases zc z p h with k | k <;> simp [k, mul_assoc]
  have gc : ∀ q v w, Z M c w → dot (2*M) (GG M c v) (CC c q w) = 0 := fun q v w z => by
    --> q : ℕ;  v w : Vec;  z : Z M c w  ⊢ ((dot (2 * M)) ((GG M c) v)) ((CC c q) w) = 0
    rw [dG]; refine sum_eq_zero fun a h => ?_; /-> a : ℕ;  h : a ∈ range M  ⊢ c a * ((dot (2 * M)) v) ((ann (2 * a + 1)) ((ann (2 * a)) ((CC c q) w))) = 0 -/ rcases zg z a (mem_range.1 h) with k | k <;> simp [k, aC]
  have g2 : ∀ v w, Z M c w → dot (2*M) (GG M c v) (GG M c w) = dot (2*M) v w := fun v w z => by
    --> v w : Vec;  z : Z M c w  ⊢ ((dot (2 * M)) ((GG M c) v)) ((GG M c) w) = ((dot (2 * M)) v) w
    rw [dG, ← one_mul (dot _ v w), ← N, sum_mul]; refine sc fun a h => ?_; rw [aG (by omega)]
    --> a : ℕ;  h : a < M
    --> ⊢ c a * ((dot (2 * M)) v) ((ann (2 * a + 1)) ((CC c (2 * a)) w + (GG M c) ((ann (2 * a)) w))) = c a ^ 2 * ((dot (2 * M)) v) w
    rcases zg z a h with k | k <;> simp [k, aC, AA, pa, wc, pow_two, mul_assoc]
  have c0' := fun p v h => (dot_comm _ _).trans (c0 p v h)
  --> c0' : ∀ (p : ℕ) (v : Vec), p < 2 * M → ((dot (2 * M)) u) ((CC c p) v) = 0
  have g0' := fun v => (dot_comm _ _).trans (g0 v)
  --> g0' : ∀ (v : Vec), ((dot (2 * M)) u) ((GG M c) v) = 0
  have gc' := fun q v w z => (dot_comm _ _).trans (gc q v w z)
  --> gc' : ∀ (q : ℕ) (v w : Vec), Z M c w → ((dot (2 * M)) ((CC c q) w)) ((GG M c) v) = 0
  refine ⟨by rw [g2 _ _ z, n1], fun p hp q hq => ⟨?_, fun r hr s hs => ?_⟩⟩ <;>
  simp (disch := first | assumption | exact z.an _ | exact (z.an _).an _) only [aG, aC, map_add, map_sub, map_smul, LinearMap.add_apply, LinearMap.sub_apply, LinearMap.smul_apply, smul_eq_mul, c0, g0, cc, gc, g2, c0', g0', gc', n1] <;> ring
def HF (x : ℕ → ℝ) (p q r s : ℕ) : ℝ := gg x p q * gg x r s - gg x p s * gg x r q
lemma cre_sec {M a b p a' b'} {v : CI.Vec} (h : v ∈ sector M (· % 2) a b) (hp : p < M) (e : a' = a + (1 - p % 2) ∧ b' = b + p % 2) : cre p v ∈ sector M (· % 2) a' b' := by
  rw [mem_sector] at h ⊢; intro A k; rw [cre_apply] at k; split_ifs at k with m; swap; /-> h : ∀ (A : Finset ℕ), v A ≠ 0 → A ⊆ range M ∧ #A = a + b ∧ #({p ∈ A | p % 2 = 0}) = a ∧ #({p ∈ A | p % 2 = 1}) = b;  A : Finset ℕ;  m : p ∉ A;  k : 0 ≠ 0  ⊢ A ⊆ range M ∧ #A = a' + b' ∧ #({p ∈ A | p % 2 = 0}) = a' ∧ #({p ∈ A | p % 2 = 1}) = b' -/ exact (k rfl).elim
  --> h : ∀ (A : Finset ℕ), v A ≠ 0 → A ⊆ range M ∧ #A = a + b ∧ #({p ∈ A | p % 2 = 0}) = a ∧ #({p ∈ A | p % 2 = 1}) = b
  --> A : Finset ℕ;  m : p ∈ A;  k : phase p A * v (A.erase p) ≠ 0
  --> ⊢ A ⊆ range M ∧ #A = a' + b' ∧ #({p ∈ A | p % 2 = 0}) = a' ∧ #({p ∈ A | p % 2 = 1}) = b'
  obtain ⟨h1, h2, h3, h4⟩ := h _ (right_ne_zero_of_mul k)
  --> h1 : A.erase p ⊆ range M;  h2 : #(A.erase p) = a + b;  h3 : #({p ∈ A.erase p | p % 2 = 0}) = a
  --> h4 : #({p ∈ A.erase p | p % 2 = 1}) = b
  rw [← insert_erase m]; have n := notMem_erase p A; generalize A.erase p = D at *
  --> D : Finset ℕ;  k : phase p A * v D ≠ 0;  h1 : D ⊆ range M;  h2 : #D = a + b
  --> h3 : #({p ∈ D | p % 2 = 0}) = a;  h4 : #({p ∈ D | p % 2 = 1}) = b;  n : p ∉ D
  --> ⊢ insert p D ⊆ range M ∧ #(insert p D) = a' + b' ∧ #({p ∈ insert p D | p % 2 = 0}) = a' ∧ #({p ∈ insert p D | p % 2 = 1}) = b'
  refine ⟨insert_subset (mem_range.2 hp) h1, ?_⟩
  --> ⊢ #(insert p D) = a' + b' ∧ #({p ∈ insert p D | p % 2 = 0}) = a' ∧ #({p ∈ insert p D | p % 2 = 1}) = b'
  simp only [card_filter, sum_insert n, card_insert_of_notMem n] at h3 h4 ⊢; /-> h3 : (∑ i ∈ D, if i % 2 = 0 then 1 else 0) = a;  h4 : (∑ i ∈ D, if i % 2 = 1 then 1 else 0) = b  ⊢ #D + 1 = a' + b' ∧ ((if p % 2 = 0 then 1 else 0) + ∑ i ∈ D, if i % 2 = 0 then 1 else 0) = a' ∧ ((if p % 2 = 1 then 1 else 0) + ∑ i ∈ D, if i % 2 = 1 then 1 else 0) = b' -/ split_ifs <;> omega
lemma prod_state (M K : ℕ) (c : ℕ → ℕ → ℝ) (N : ∀ I < K, ∑ a ∈ range M, c I a^2 = 1) (O : ∀ I J a, c I a ≠ 0 → J ≠ I → c J a = 0) :
    ∃ u ∈ sector (2*M) (· % 2) K K, (∀ I ≥ K, Z M (c I) u) ∧ dot (2*M) u u = 1 ∧ ∀ p < 2*M, ∀ q < 2*M,
    dot (2*M) (ann p u) (ann q u) = gg (fun a => ∑ I ∈ range K, c I a^2) p q ∧ ∀ r < 2*M, ∀ s < 2*M,
    dot (2*M) (ann r (ann p u)) (ann s (ann q u)) = HF (fun a => ∑ I ∈ range K, c I a^2) p q r s + ∑ I ∈ range K, (AA (c I) p r * AA (c I) q s - HF (c I ·^2) p q r s) := by
  induction K with
  --> N : ∀ I < 0, ∑ a ∈ range M, c I a ^ 2 = 1
  --> ⊢ ∃ u ∈ sector (2 * M) (fun x => x % 2) 0 0, (∀ I ≥ 0, Z M (c I) u) ∧ ((dot (2 * M)) u) u = 1 ∧ ∀ p < 2 * M, ∀ q < 2 * M, … = gg (fun a => ∑ I ∈ range 0, c I a ^ 2) p q ∧ ∀ r < 2 * M, ∀ s < 2 * M, … = HF (fun a => ∑ I ∈ range 0, c I a ^ 2) p q r s + ∑ I ∈ range 0, …
  | zero => exact ⟨basis ∅, basis_mem (by simp), by simp [Z, ann_basis], by rw [dot_basis (by simp)]; simp [basis], by simp [ann_basis, HF, gg]⟩
  | succ K ih =>
    --> N : ∀ I < K + 1, ∑ a ∈ range M, c I a ^ 2 = 1
    --> ⊢ ∃ u ∈ sector (2 * M) (fun x => x % 2) (K + 1) (K + 1), (∀ I ≥ K + 1, Z M (c I) u) ∧ ((dot (2 * M)) u) u = 1 ∧ ∀ p < 2 * M, ∀ q < 2 * M, … = gg (fun a => ∑ I ∈ range (K + 1), c I a ^ 2) p q ∧ ∀ r < 2 * M, ∀ s < 2 * M, … = HF (fun a => ∑ I ∈ range (K + 1), c I a ^ 2) p q r s + ∑ I ∈ range (K + 1), …
    obtain ⟨u, m, z, n, H⟩ := ih fun I h => N I (by omega)
    --> u : Vec;  m : u ∈ sector (2 * M) (fun x => x % 2) K K;  z : ∀ I ≥ K, Z M (c I) u
    --> n : ((dot (2 * M)) u) u = 1
    --> H : ∀ p < 2 * M, ∀ q < 2 * M, ((dot (2 * M)) ((ann p) u)) ((ann q) u) = gg (fun a => ∑ I ∈ range K, c I a ^ 2) p q ∧ ∀ r < 2 * M, ∀ s < 2 * M, ((dot (2 * M)) ((ann r) ((ann p) u))) ((ann s) ((ann q) u)) = HF (fun a => ∑ I ∈ range K, c I a ^ 2) p q r s + ∑ I ∈ range K, (AA (c I) p r * AA (c I) q s - HF (fun x => c I x ^ 2) p q r s)
    obtain ⟨n', S⟩ := step (N K (by omega)) (z K le_rfl) n
    --> n' : ((dot (2 * M)) ((GG M (c K)) u)) ((GG M (c K)) u) = 1
    have ga : ∀ (x y : ℕ → ℝ) p q, gg (fun a => x a + y a) p q = gg x p q + gg y p q := by intros; unfold gg; /-> x✝ y✝ : ℕ → ℝ  ⊢ (if p✝ = q✝ then (fun a => x✝ a + y✝ a) (p✝ / 2) else 0) = (if p✝ = q✝ then x✝ (p✝ / 2) else 0) + if p✝ = q✝ then y✝ (p✝ / 2) else 0 -/ split_ifs <;> simp
    refine ⟨GG M (c K) u, ?_, fun I h p a b => ?_, n', fun p a q b => ⟨?_, fun r d s e => ?_⟩⟩
    --> ⊢ (GG M (c K)) u ∈ sector (2 * M) (fun x => x % 2) (K + 1) (K + 1)
    · rw [GG, LinearMap.sum_apply]; refine Submodule.sum_mem _ fun a h => Submodule.smul_mem _ _ ?_
      --> a : ℕ;  h : a ∈ range M
      --> ⊢ (cre (2 * a) * cre (2 * a + 1)) u ∈ sector (2 * M) (fun x => x % 2) (K + 1) (K + 1)
      have := mem_range.1 h
      --> this : a < M
      exact cre_sec (cre_sec (a' := K) (b' := K+1) m (by omega) (by omega)) (by omega) (by omega)
    --> I : ℕ;  h : I ≥ K + 1;  p : ℕ;  a : p < 2 * M;  b : c I (p / 2) ≠ 0  ⊢ (ann p) ((GG M (c K)) u) = 0
    · rw [aG a, z I (by omega) p a b, CC0 (O I K _ b (by omega))]; /-> ⊢ 0 u + (GG M (c K)) 0 = 0 -/ simp
    --> p : ℕ;  a : p < 2 * M;  q : ℕ;  b : q < 2 * M
    --> ⊢ ((dot (2 * M)) ((ann p) ((GG M (c K)) u))) ((ann q) ((GG M (c K)) u)) = …
    · rw [(S p a q b).1, (H p a q b).1]; /-> ⊢ gg (fun a => ∑ I ∈ range K, c I a ^ 2) p q + gg (fun x => c K x ^ 2) p q = … -/ simp only [sum_range_succ, ga]
    --> p : ℕ;  a : p < 2 * M;  q : ℕ;  b : q < 2 * M;  r : ℕ;  d : r < 2 * M;  s : ℕ;  e : s < 2 * M
    --> ⊢ ((dot (2 * M)) ((ann r) ((ann p) ((GG M (c K)) u)))) ((ann s) ((ann q) ((GG M (c K)) u))) = …
    rw [(S p a q b).2 r d s e, (H p a q b).2 r d s e, (H p a q b).1, (H r d s e).1, (H p a s e).1, (H r d q b).1]
    simp only [sum_range_succ, HF, ga]; ring
lemma sum2 (M) (f : ℕ → ℝ) : ∑ p ∈ range (2*M), f p = ∑ a ∈ range M, (f (2*a) + f (2*a+1)) := …  -- left out, as it's much like another proof
def JJ (M : ℕ) (g : ℕ → ℕ → ℕ → ℕ → ℝ) (x : ℕ → ℝ) : ℝ := ∑ a ∈ range M, ∑ b ∈ range M, x a * x b * g a a b b
def KK (M : ℕ) (g : ℕ → ℕ → ℕ → ℕ → ℝ) (x : ℕ → ℝ) : ℝ := ∑ a ∈ range M, ∑ b ∈ range M, x a * x b * g a b a b
def TR (M : ℕ) (g D : ℕ → ℕ → ℕ → ℕ → ℝ) : ℝ := ∑ p ∈ range (2*M), ∑ q ∈ range (2*M), ∑ r ∈ range (2*M), ∑ s ∈ range (2*M), (if p % 2 = q % 2 ∧ r % 2 = s % 2 then g (p/2) (q/2) (r/2) (s/2) else 0) * D p q r s
lemma hd2 (a : ℕ) : (2*a+1)/2 = a := by omega
lemma TR_HF (M g x) (h : ∀ a b, g a b b a = g a b a b) : TR M g (HF x) = 4 * JJ M g x - 2 * KK M g x := by
  have : TR M g (HF x) = ∑ p ∈ range (2*M), ∑ r ∈ range (2*M), x (p/2) * x (r/2) * (g (p/2) (p/2) (r/2) (r/2) - if p % 2 = r % 2 ∧ r % 2 = p % 2 then g (p/2) (r/2) (r/2) (p/2) else 0) := by
    refine sc fun p a => sum_comm.trans (sc fun r b => ?_)
    --> p : ℕ;  a : p < 2 * M;  r : ℕ;  b : r < 2 * M
    --> ⊢ ∑ x_1 ∈ range (2 * M), ∑ s ∈ range (2 * M), (if p % 2 = x_1 % 2 ∧ r % 2 = s % 2 then g (p / 2) (x_1 / 2) (r / 2) (s / 2) else 0) * HF x p x_1 r s = …
    have : ∀ w : ℕ → ℕ → ℝ, ∑ q ∈ range (2*M), ∑ s ∈ range (2*M), w q s * HF x p q r s = x (p/2) * x (r/2) * (w p r - w r p) := fun w => by
      --> w : ℕ → ℕ → ℝ
      --> ⊢ ∑ q ∈ range (2 * M), ∑ s ∈ range (2 * M), w q s * HF x p q r s = x (p / 2) * x (r / 2) * (w p r - w r p)
      simp [HF, gg, mul_sub, a, b]; /-> ⊢ w p r * (x (p / 2) * x (r / 2)) - w r p * (x (p / 2) * x (r / 2)) = x (p / 2) * x (r / 2) * w p r - x (p / 2) * x (r / 2) * w r p -/ ring
    rw [this]; /-> ⊢ x (p / 2) * x (r / 2) * ((if p % 2 = p % 2 ∧ r % 2 = r % 2 then g (p / 2) (p / 2) (r / 2) (r / 2) else 0) - …) = x (p / 2) * x (r / 2) * (g (p / 2) (p / 2) (r / 2) (r / 2) - if p % 2 = r % 2 ∧ r % 2 = p % 2 then g (p / 2) (r / 2) (r / 2) (p / 2) else 0) -/ simp
  rw [this]; simp only [sum2, JJ, KK, mul_sum, ← sum_add_distrib, ← sum_sub_distrib]
  refine sc fun a _ => sc fun b _ => ?_; simp [hd2, h a b]; /-> a : ℕ;  x✝¹ : a < M;  b : ℕ;  x✝ : b < M  ⊢ x a * x b * (g a a b b - g a b a b) + x a * x b * g a a b b + (x a * x b * g a a b b + x a * x b * (g a a b b - g a b a b)) = 4 * (x a * x b * g a a b b) - 2 * (x a * x b * g a b a b) -/ ring
lemma TR_AA (M g x) : TR M g (fun p q r s => AA x p r * AA x q s) = 2 * KK M g x := by
  have : ∀ p < 2*M, ∀ q < 2*M, ∀ w : ℕ → ℕ → ℝ, ∑ r ∈ range (2*M), ∑ s ∈ range (2*M), w r s * (AA x p r * AA x q s) = w (pa p) (pa q) * (wc x p * wc x q) := fun p a q b w => by
    --> p : ℕ;  a : p < 2 * M;  q : ℕ;  b : q < 2 * M;  w : ℕ → ℕ → ℝ
    --> ⊢ ∑ r ∈ range (2 * M), ∑ s ∈ range (2 * M), w r s * (AA x p r * AA x q s) = w (pa p) (pa q) * (wc x p * wc x q)
    simp [AA, palt a, palt b]
  refine (sc fun p a => sc fun q b => this p a q b _).trans ?_
  --> ⊢ ∑ i ∈ range (2 * M), ∑ i_1 ∈ range (2 * M), (if i % 2 = i_1 % 2 ∧ pa i % 2 = pa i_1 % 2 then g (i / 2) (i_1 / 2) (pa i / 2) (pa i_1 / 2) else 0) * (wc x i * wc x i_1) = 2 * KK M g x
  simp only [sum2, KK, mul_sum, ← sum_add_distrib]
  refine sc fun a _ => sc fun b _ => ?_; simp [hd2, pa, wc]; /-> a : ℕ;  x✝¹ : a < M;  b : ℕ;  x✝ : b < M  ⊢ g a b a b * (x a * x b) + g a b a b * (x a * x b) = 2 * (x a * x b * g a b a b) -/ ring
lemma apsg {M φ} {B : (Config 14 → ℝ) → (Config 14 → ℝ) → ℝ} {h g} (E : Elements B 0 h g) (o : Orbitals M φ) (c : ℕ → ℕ → ℝ) (N : ∀ I < 7, ∑ a ∈ range M, c I a^2 = 1) (O : ∀ I J a, c I a ≠ 0 → J ≠ I → c J a = 0) {G : ℕ → ℕ → ℕ → ℕ → ℝ} (hG : ∀ a b c d, g (φ a * φ b) (φ c * φ d) = G a b c d) :
    ∃ ψ, Trial ψ ∧ Pauli 7 ψ ∧ ∫ x, ψ x^2 = 1 ∧ B ψ ψ = 2 * ∑ a ∈ range M, (∑ I ∈ range 7, c I a^2) * h (φ a) (φ a) +
      (2 * JJ M G (fun a => ∑ I ∈ range 7, c I a^2) - KK M G (fun a => ∑ I ∈ range 7, c I a^2) + ∑ I ∈ range 7, (KK M G (c I) - 2 * JJ M G (c I ·^2) + KK M G (c I ·^2))) := by
  obtain ⟨u, m, -, n, H⟩ := prod_state M 7 c N O
  --> u : Vec;  m : u ∈ sector (2 * M) (fun x => x % 2) 7 7;  n : ((dot (2 * M)) u) u = 1
  --> H : ∀ p < 2 * M, ∀ q < 2 * M, ((dot (2 * M)) ((ann p) u)) ((ann q) u) = gg (fun a => ∑ I ∈ range 7, c I a ^ 2) p q ∧ ∀ r < 2 * M, ∀ s < 2 * M, ((dot (2 * M)) ((ann r) ((ann p) u))) ((ann s) ((ann q) u)) = HF (fun a => ∑ I ∈ range 7, c I a ^ 2) p q r s + ∑ I ∈ range 7, (AA (c I) p r * AA (c I) q s - HF (fun x => c I x ^ 2) p q r s)
  have s := CI.SpinOrbitals.interleave (φ := fun _ => φ) fun _ _ => o
  --> s : CI.SpinOrbitals (2 * M) (fun x => x % 2) fun p => φ (p / 2)
  refine ⟨wave 14 7 _ _ _ u, trial_wave s, pauli_wave, by simp only [pow_two]; rw [overlap_wave s rfl m m, n], ?_⟩
  --> ⊢ B (wave 14 7 (2 * M) (fun x => x % 2) (fun p => φ (p / 2)) u) (wave 14 7 (2 * M) (fun x => x % 2) (fun p => φ (p / 2)) u) = …
  rw [element_wave E s rfl m m, element, zero_mul, zero_add]; congr 1
  --> ⊢ ∑ p ∈ range (2 * M), ∑ q ∈ range (2 * M), (if p % 2 = q % 2 then h (φ (p / 2)) (φ (q / 2)) else 0) * ((dot (2 * M)) ((ann p) u)) ((ann q) u) = …
  · refine (sc (g := fun p => h (φ (p/2)) (φ (p/2)) * ∑ I ∈ range 7, c I (p/2)^2) fun p a => (sc fun q b => congrArg _ (H p a q b).1).trans (by simp [gg, a])).trans ?_
    --> ⊢ ∑ i ∈ range (2 * M), h (φ (i / 2)) (φ (i / 2)) * ∑ I ∈ range 7, c I (i / 2) ^ 2 = …
    rw [sum2, mul_sum]; refine sc fun a _ => ?_; simp [hd2]; /-> a : ℕ;  x✝ : a < M  ⊢ h (φ a) (φ a) * ∑ x ∈ range 7, c x a ^ 2 + h (φ a) (φ a) * ∑ x ∈ range 7, c x a ^ 2 = 2 * ((∑ x ∈ range 7, c x a ^ 2) * h (φ a) (φ a)) -/ ring
  --> ⊢ (∑ p ∈ range (2 * M), ∑ q ∈ range (2 * M), ∑ r ∈ range (2 * M), ∑ s ∈ range (2 * M), (if p % 2 = q % 2 ∧ r % 2 = s % 2 then g (φ (p / 2) * φ (q / 2)) (φ (r / 2) * φ (s / 2)) else 0) * ((dot (2 * M)) ((ann r) ((ann p) u))) ((ann s) ((ann q) u))) / 2 = … + …
  rw [div_eq_iff two_ne_zero]; simp only [hG]
  --> ⊢ ∑ x ∈ range (2 * M), ∑ x_1 ∈ range (2 * M), ∑ x_2 ∈ range (2 * M), ∑ x_3 ∈ range (2 * M), (if x % 2 = x_1 % 2 ∧ x_2 % 2 = x_3 % 2 then G (x / 2) (x_1 / 2) (x_2 / 2) (x_3 / 2) else 0) * ((dot (2 * M)) ((ann x_2) ((ann x) u))) ((ann x_3) ((ann x_1) u)) = (… + …) * 2
  refine (sc fun p a => sc fun q b => sc fun r d => sc fun s e => congrArg _ ((H p a q b).2 r d s e)).trans ?_
  --> ⊢ ∑ i ∈ range (2 * M), ∑ i_1 ∈ range (2 * M), ∑ i_2 ∈ range (2 * M), ∑ i_3 ∈ range (2 * M), (if i % 2 = i_1 % 2 ∧ i_2 % 2 = i_3 % 2 then G (i / 2) (i_1 / 2) (i_2 / 2) (i_3 / 2) else 0) * (HF (fun a => ∑ I ∈ range 7, c I a ^ 2) i i_1 i_2 i_3 + ∑ I ∈ range 7, (AA (c I) i i_2 * AA (c I) i_1 i_3 - HF (fun x => c I x ^ 2) i i_1 i_2 i_3)) = …
  have sy : ∀ a b, G a b b a = G a b a b := fun a b => by rw [← hG, ← hG, mul_comm (φ b)]
  trans TR M G (HF fun a => ∑ I ∈ range 7, c I a^2) + ∑ I ∈ range 7, (TR M G (fun p q r s => AA (c I) p r * AA (c I) q s) - TR M G (HF (c I ·^2)))
  --> ⊢ … = TR M G (HF fun a => ∑ I ∈ range 7, c I a ^ 2) + ∑ I ∈ range 7, ((TR M G fun p q r s => AA (c I) p r * AA (c I) q s) - TR M G (HF fun x => c I x ^ 2))
  · simp only [TR, mul_add, mul_sum, mul_sub, sum_add_distrib, sum_sub_distrib, sum_comm (s := range (2*M)) (t := range 7)]
  --> ⊢ TR M G (HF fun a => ∑ I ∈ range 7, c I a ^ 2) + ∑ I ∈ range 7, ((TR M G fun p q r s => AA (c I) p r * AA (c I) q s) - TR M G (HF fun x => c I x ^ 2)) = …
  simp only [TR_AA, TR_HF M G _ sy, sum_add_distrib, sum_sub_distrib, ← mul_sum]; /-> ⊢ ((4 * …) - 2 * …) + (2 * ∑ i ∈ range 7, KK M G (c i) - ((4 * ∑ i ∈ range 7, JJ M G fun x => c i x ^ 2) - 2 * ∑ i ∈ range 7, KK M G fun x => c i x ^ 2)) = (((2 * JJ M G fun a => ∑ I ∈ range 7, c I a ^ 2) - KK M G fun a => ∑ I ∈ range 7, c I a ^ 2) + ((∑ i ∈ range 7, KK M G (c i) - 2 * ∑ i ∈ range 7, JJ M G fun x => c i x ^ 2) + ∑ i ∈ range 7, KK M G fun x => c i x ^ 2)) * 2 -/ ring
end B.Gem
end
end

-- Module Up
def Up.Facts : Prop :=
  (∀ «n» : ℕ, «n» < Numerics.«uN» → ((∀ «i» : ℕ, «i» < Numerics.«uM» → ((0 : ℝ) < (Numerics.«uW» «n» «i» «i»))) ∧ ((∀ «I» : ℕ, «I» < (7 : ℕ) → ((0 : ℝ) < (Numerics.«unr» «n» «I»))) ∧ (((12 : ℝ) * (Numerics.«ueta» «n»)) ≤ (0.01 : ℝ))))) ∧
  True
section
noncomputable section
namespace B
open QM Finset Real Numerics
def vv (t a : ℝ) (y : Space) : ℝ := -a * ∑ c ∈ range 5, Zn c * (1/‖y - Rn t c‖)
@[fun_prop] lemma vv_w (t a) : Weight (vv t a) := by unfold vv; /-> ⊢ Weight fun y => -a * ∑ c ∈ range 5, Zn c * (1 / ‖y - Rn t c‖) -/ fun_prop
def Sys (t a b : ℝ) : Particles 14 := ⟨fun _ => 1, fun x => 0 + ∑ i, vv t a (x i) + ∑ i, ∑ j ∈ Iio i, b * (1/‖x i - x j‖), Pauli 7⟩
lemma Sys_reg (t a b) : Regular (Sys t a b) := Mild.regular (by simp only [Sys, vv]; fun_prop) (fun _ => one_pos) (sector_pauli 7)
lemma Sys_en (t a b) {ψ} (h : Trial ψ) : (Sys t a b).energy ψ = Kin ψ - a * Vne t ψ + b * Vee ψ := by
  rw [energy_eq (Sys_reg _ _ _).weight h]
  --> ⊢ ∑ i, (∫ (x : Config 14), gradSqOf i ψ x) / (2 * (Sys t a b).mass i) + ∫ (x : Fin 14 → Space), (Sys t a b).potential x * ψ x ^ 2 = Kin ψ - a * Vne t ψ + b * Vee ψ
  simp only [Sys, vv, zero_add, add_mul, sum_mul, mul_assoc]
  --> ⊢ ∑ x, (∫ (x_1 : Config 14), gradSqOf x ψ x_1) / (2 * 1) + ∫ (x : Fin 14 → Space), ∑ x_1, -a * ∑ x_2 ∈ range 5, Zn x_2 * (1 / ‖x x_1 - Rn t x_2‖ * ψ x ^ 2) + ∑ x_1, ∑ x_2 < x_1, b * (1 / ‖x x_1 - x x_2‖ * ψ x ^ 2) = Kin ψ - a * Vne t ψ + b * Vee ψ
  simp (disch := fun_prop) only [integral_add, integral_finsetSum, integral_const_mul, Kin, Vne, Vee, mul_one, ← mul_sum]; /-> ⊢ ∑ x, … / 2 + ((-a * ∑ x, ∑ x_1 ∈ range 5, Zn x_1 * ∫ (a : Fin 14 → Space), 1 / ‖a x - Rn t x_1‖ * ψ a ^ 2) + b * ∑ x, ∑ i < x, ∫ (a : Fin 14 → Space), 1 / ‖a x - a i‖ * ψ a ^ 2) = (∑ i, (∫ (x : Config 14), gradSqOf i ψ x) / 2 - a * ∑ i, ∑ a ∈ range 5, Zn a * ∫ (x : Config 14), 1 / ‖x i - Rn t a‖ * ψ x ^ 2) + b * ∑ i, ∑ j < i, ∫ (x : Config 14), 1 / ‖x i - x j‖ * ψ x ^ 2 -/ ring
def ug (n p : ℕ) (x : Space) : ℝ := gs (ue n p) (pt (uG n p)) x
lemma ue_pos (n p) : 0 < ue n p := posi_pos _
lemma up_pos (n p q) : 0 < up n p q := add_pos (posi_pos _) (posi_pos _)
@[fun_prop] lemma ug_tr (n p) : Trial (ug n p) := gs_tr (posi_pos _)
lemma ug_mul (n p q x) : ug n p x * ug n q x = uK n p q * gs (up n p q) (pt (uP n p q)) x := by
  rw [ug, ug, gs_mul (up_pos n p q), pc_pt, pt_d]; /-> ⊢ rexp (-(ue n p * ue n q / (ue n p + ue n q)) * ∑ k ∈ range 3, (uG n p k - uG n q k) ^ 2) * gs (ue n p + ue n q) (pt fun k => (ue n p * uG n p k + ue n q * uG n q k) / (ue n p + ue n q)) x = … -/ rfl
lemma soft_eq {w} (h : 0 < w) (d) : soft w d = fzero (d/w) * (2/√(π*w)) := by
  simp only [soft]; split_ifs with k; /-> k : d < 1e-12  ⊢ fzero (d / w) * (2 / √(π * w)) = fzero (d / w) * (2 / √(π * w)) -/ rfl
  --> k : ¬d < 1e-12  ⊢ erf (√d / √w) / √d = fzero (d / w) * (2 / √(π * w))
  have d0 : 0 < d := by linarith
  rw [div_eq_inv_mul (√d), ← softCoulomb_eq_erf _ (sqrt_pos.2 d0).ne', softCoulomb_eq_boys, fzero_eq, inv_pow, sq_sqrt h.le, sq_sqrt d0.le, sqrt_mul pi_pos.le, inv_mul_eq_div]; /-> ⊢ 2 * (√w)⁻¹ / √π * boys 0 (d / w) = boys 0 (d / w) * (2 / (√π * √w)) -/ ring
lemma uE_eq (n p q r s b) : ∫ x, ∫ y, (ug n p * ug n q) x * (ug n r * ug n s) y * (b * (1/‖x-y‖)) = b * uE n p q r s := by
  have a := up_pos n p q
  --> a : 0 < up n p q
  have c := up_pos n r s
  --> c : 0 < up n r s
  simp only [Pi.mul_apply, ug_mul, show ∀ a c d e f : ℝ, a * c * (d * e) * (b * (1/f)) = b * a * d * (c * e / f) by intros; ring, integral_const_mul, gs_h, hermiteGauss_repulsion a c, add_zero, hc0, pt_d]
  --> ⊢ b * uK n p q * uK n r s * (2 * π ^ 2 * √(π / (up n p q + up n r s)) / (up n p q * up n r s) * ((-1) ^ (0 0 + 0 1 + 0 2) * fzero (up n p q * up n r s / (up n p q + up n r s) * ∑ k ∈ range 3, (uP n p q k - uP n r s k) ^ 2))) = b * uE n p q r s
  simp only [uE, ui, show ∀ p q, uS n p q = pf (up n p q) * uK n p q from fun _ _ => rfl]
  --> ⊢ … = b * (pf (up n p q) * uK n p q * (pf (up n r s) * uK n r s) * soft (1 / up n p q + 1 / up n r s) (∑ k ∈ range 3, (uP n p q k - uP n r s k) ^ 2))
  generalize up n p q = P at *; generalize up n r s = Q at *; generalize ∑ k ∈ range 3, (uP n p q k - uP n r s k)^2 = d
  --> P : ℝ;  a : 0 < P;  Q : ℝ;  c : 0 < Q;  d : ℝ
  --> ⊢ b * uK n p q * uK n r s * (2 * π ^ 2 * √(π / (P + Q)) / (P * Q) * ((-1) ^ (0 0 + 0 1 + 0 2) * fzero (P * Q / (P + Q) * d))) = b * (pf P * uK n p q * (pf Q * uK n r s) * soft (1 / P + 1 / Q) d)
  rw [soft_eq (by positivity), show d / (1/P+1/Q) = P*Q/(P+Q)*d by field_simp; /-> ⊢ d * (P + Q) = d * (Q + P) -/ ring]
  --> ⊢ … = b * (pf P * uK n p q * (pf Q * uK n r s) * (fzero (P * Q / (P + Q) * d) * (2 / √(π * (1 / P + 1 / Q)))))
  have : √(π/(P+Q)) = √(π/P) * √(π/Q) / √(π*(1/P+1/Q)) := by
    rw [← sqrt_mul (by positivity), ← sqrt_div (by positivity)]; congr 1; field_simp; /-> ⊢ Q + P = P + Q -/ ring
  rw [this]; simp only [pf, Pi.zero_apply]; /-> ⊢ b * uK n p q * uK n r s * (2 * π ^ 2 * (√(π / P) * √(π / Q) / √(π * (1 / P + 1 / Q))) / (P * Q) * ((-1) ^ (0 + 0 + 0) * fzero (P * Q / (P + Q) * d))) = b * (π / P * √(π / P) * uK n p q * (π / Q * √(π / Q) * uK n r s) * …) -/ ring
lemma uH_eq (n p q) : form₁ (vv (um n) (ua n)) (ug n p) (ug n q) = uH n p q := by
  rw [form_Tk (vv_w _ _) (ug_tr _ _) (ug_tr _ _), show Tk (ug n p) (ug n q) = _ from Tk_gs (ue_pos n p) _ (ug_tr _ _)]
  --> ⊢ (∫ (x : Space), Lg 1 0 (ue n p) (pt (uG n p)) x * ug n q x) + ∫ (x : Space), vv (um n) (ua n) x * (ug n p x * ug n q x) = uH n p q
  simp (disch := fun_prop) only [vv, mul_assoc, sum_mul, integral_const_mul, integral_finsetSum]
  --> ⊢ … + -ua n * ∑ x ∈ range 5, Zn x * ∫ (a : Space), 1 / ‖a - Rn (um n) x‖ * (ug n p a * ug n q a) = uH n p q
  simp only [ug_mul, mul_left_comm _ (uK _ _ _), integral_const_mul, gs_cou (up_pos _ _ _), Rn, pt_d, uH]
  --> ⊢ … + -ua n * ∑ x ∈ range 5, uK n p q * (Zn x * cou (up n p q) (∑ k ∈ range 3, (uP n p q k - nuc (um n) x k) ^ 2)) = kfac (ue n p * ue n q / (ue n p + ue n q)) (ud n p q) * uS n p q - ua n * ∑ x ∈ range 5, uK n p q * (Zn x * cou (up n p q) (∑ k ∈ range 3, (uP n p q k - nuc (um n) x k) ^ 2))
  simp only [ug, Lg_gs (ue_pos _ _) (ue_pos _ _), pt_d, uS, ud]; /-> ⊢ (1 * kfac … (∑ k ∈ range 3, (uG n p k - uG n q k) ^ 2) + 0) * ovl (ue n p) (ue n q) (∑ k ∈ range 3, (uG n p k - uG n q k) ^ 2) + -ua n * … = kfac (ue n p * ue n q / (ue n p + ue n q)) (∑ k ∈ range 3, (uG n p k - uG n q k) ^ 2) * ovl (ue n p) (ue n q) (∑ k ∈ range 3, (uG n p k - uG n q k) ^ 2) - ua n * ∑ x ∈ range 5, uK n p q * (Zn x * cou (up n p q) (∑ k ∈ range 3, (uP n p q k - nuc (um n) x k) ^ 2)) -/ ring
def Q4 (F : ℕ → ℕ → ℕ → ℕ → ℝ) : ℝ := ∑ p ∈ range uB, ∑ q ∈ range uB, ∑ r ∈ range uB, ∑ s ∈ range uB, F p q r s
lemma Q4e {F G} (h : ∀ p q r s, F p q r s = G p q r s) : Q4 F = Q4 G := by simp only [Q4, h]
lemma Q4s (t : Finset ℕ) (F : ℕ → ℕ → ℕ → ℕ → ℕ → ℝ) : ∑ i ∈ t, Q4 (F i) = Q4 fun p q r s => ∑ i ∈ t, F i p q r s :=
  sum_comm.trans (sc fun _ _ => sum_comm.trans (sc fun _ _ => sum_comm.trans (sc fun _ _ => sum_comm)))
lemma Q4m (c F) : c * Q4 F = Q4 fun p q r s => c * F p q r s := by simp only [Q4, mul_sum]
lemma Q4a (F G) : Q4 F + Q4 G = Q4 fun p q r s => F p q r s + G p q r s := by simp only [Q4, sum_add_distrib]
lemma uE1 (n p q r s) : uE n p q r s = uE n p q s r := by rw [← one_mul (uE ..), ← uE_eq, mul_comm (ug n r), uE_eq, one_mul]
lemma uE2 (n p q r s) : uE n p q r s = uE n r s p q := by simp only [uE, sub_sq_comm (uP n p q _), add_comm (ui n p q), mul_comm (uS n p q)]
lemma uV_eq (n) : uV n = Q4 (uD n) := by
  have X : ∀ p q k, uX n p q k = uX n q p k := by simp [uX, mul_comm]
  have a : ∀ p q r s, uD n p q r s = uD n p q s r := fun p q r s => by simp only [uD, uE1 n p q r s, X r s, add_comm]
  have b : ∀ p q r s, uD n p q r s = uD n r s p q := fun p q r s => by
    --> p q r s : ℕ  ⊢ uD n p q r s = uD n r s p q
    simp only [uD, uE2 n p q r s, uY, X r p, X s q, X r q, X s p, mul_right_comm _ (uX n p s _), mul_right_comm _ (uX n p q _)]
  refine (tri _ _ fun p r => ?_).symm.trans ?_
  --> p r : ℕ
  --> ⊢ ∑ q ∈ range (p + 1), two p q * ∑ s ∈ range (r + 1), two r s * uD n p q r s = ∑ q ∈ range (r + 1), two r q * ∑ s ∈ range (p + 1), two p s * uD n r q p s
  · simp only [mul_sum]; rw [sum_comm]; /-> ⊢ ∑ y ∈ range (r + 1), ∑ x ∈ range (p + 1), two p x * (two r y * uD n p x r y) = ∑ x ∈ range (r + 1), ∑ i ∈ range (p + 1), two r x * (two p i * uD n r x p i) -/ exact sc fun _ _ => sc fun _ _ => by rw [b]; /-> x✝² : x✝³ < r + 1;  x✝ : x✝¹ < p + 1  ⊢ two p x✝¹ * (two r x✝³ * uD n r x✝³ p x✝¹) = two r x✝³ * (two p x✝¹ * uD n r x✝³ p x✝¹) -/ ring
  --> ⊢ ∑ i ∈ range uB, ∑ j ∈ range uB, ∑ q ∈ range (i + 1), two i q * ∑ s ∈ range (j + 1), two j s * uD n i q j s = Q4 (uD n)
  rw [Q4, tri uB (fun p q => ∑ r ∈ range uB, ∑ s ∈ range uB, uD n p q r s) fun p q => sc fun _ _ => sc fun _ _ => by rw [b, a, b]]
  --> ⊢ … = ∑ i ∈ range uB, ∑ j ∈ range (i + 1), two i j * ∑ r ∈ range uB, ∑ s ∈ range uB, uD n i j r s
  refine sc fun p _ => sum_comm.trans (sc fun q _ => ?_)
  --> p : ℕ;  x✝¹ : p < uB;  q : ℕ;  x✝ : q < p + 1
  --> ⊢ ∑ x ∈ range uB, two p q * ∑ s ∈ range (x + 1), two x s * uD n p q x s = two p q * ∑ r ∈ range uB, ∑ s ∈ range uB, uD n p q r s
  rw [tri _ _ (a p q), mul_sum]
lemma up_state (F : Up.Facts) {n} (hn : n < uN) : (Sys (um n) (ua n) (ub n)).groundEnergy ≤ uB1 n := by
  obtain ⟨w, nr, -⟩ := F.1 n hn
  --> w : ∀ i < uM, 0 < uW n i i;  nr : ∀ I < 7, 0 < unr n I
  have E := elements_form (S := Sys (um n) (ua n) (ub n)) (c := 0) (v := vv (um n) (ua n)) (w := fun y z => ub n * (1/‖y-z‖)) (fun _ => rfl)
    ⟨fun _ => rfl, fun _ _ => by rw [norm_sub_rev], vv_w _ _, by intros; /-> i✝ j✝ : Fin n✝  ⊢ Weight fun x => ub n * (1 / ‖x i✝ - x j✝‖) -/ fun_prop⟩
  --> E : Elements (form (Sys (um n) (ua n) (ub n))) 0 (form₁ (vv (um n) (ua n))) fun ρ σ => ∫ (y : Space) (z : Space), ρ y * σ z * (ub n * (1 / ‖y - z‖))
  have T : ∀ p < uB, Trial (ug n p) := fun _ _ => ug_tr _ _
  have o := orbitals_of_gramSchmidt (U := uO n) T (uS n) (uC n) (uW n) (fun p _ q _ => by simp only [ug]; rw [gs_ov (up_pos n p q), pt_d]; rfl) (fun j _ i _ => by rw [uW]) (fun i p => by rw [uO]) w
  --> o : Orbitals uM (combine uB (ug n) (uO n))
  let G := fun a b c d => Q4 fun p q r s => uO n a p * uO n b q * (ub n * uE n p q r s) * (uO n c r * uO n d s)
  obtain ⟨ψ, t, p, n1, e⟩ := Gem.apsg E o (uc n) (G := G) (fun I h => by simp only [uc, div_pow, ← sum_div, sq_sqrt (nr I h).le]; /-> I : ℕ;  h : I < 7  ⊢ (∑ i ∈ range uM, (if ugm i = I then ucD n i else 0) ^ 2) / unr n I = 1 -/ exact div_self (nr I h).ne')
    (fun I J a h k => by
      --> I J a : ℕ;  h : uc n I a ≠ 0;  k : J ≠ I  ⊢ uc n J a = 0
      have : ugm a = I := by by_contra z; /-> z : ¬ugm a = I  ⊢ False -/ simp [uc, z] at h
      simp [uc, this, k.symm]) (fun a b c d => (E.two_combine T a b c d).trans (by simp only [uE_eq]; /-> a b c d : ℕ  ⊢ ∑ x ∈ range uB, ∑ x_1 ∈ range uB, ∑ x_2 ∈ range uB, ∑ x_3 ∈ range uB, uO n a x * uO n b x_1 * (ub n * uE n x x_1 x_2 x_3) * (uO n c x_2 * uO n d x_3) = G a b c d -/ rfl))
  --> ψ : (Fin 14 → Space) → ℝ;  t : Trial ψ;  p : Pauli 7 ψ;  n1 : ∫ (x : Fin 14 → Space), ψ x ^ 2 = 1
  --> e : form (Sys (um n) (ua n) (ub n)) ψ ψ = 2 * ∑ a ∈ range uM, (∑ I ∈ range 7, uc n I a ^ 2) * form₁ (vv (um n) (ua n)) (combine uB (ug n) (uO n) a) (combine uB (ug n) (uO n) a) + (((2 * Gem.JJ uM G fun a => ∑ I ∈ range 7, uc n I a ^ 2) - Gem.KK uM G fun a => ∑ I ∈ range 7, uc n I a ^ 2) + ∑ I ∈ range 7, ((Gem.KK uM G (uc n I) - 2 * Gem.JJ uM G fun x => uc n I x ^ 2) + Gem.KK uM G fun x => uc n I x ^ 2))
  refine (Sys_reg _ _ _).groundEnergy_le ((smoothable_pauli 7).admits t p) (by rw [n1]; exact one_pos) (le_of_eq ?_)
  --> ⊢ (Sys (um n) (ua n) (ub n)).energy ψ = uB1 n * ∫ (x : Config 14), ψ x ^ 2
  rw [← form_self, e, n1, mul_one, uB1]; refine congrArg₂ _ (congrArg _ ?_) ?_
  --> ⊢ ∑ a ∈ range uM, (∑ I ∈ range 7, uc n I a ^ 2) * form₁ (vv (um n) (ua n)) (combine uB (ug n) (uO n) a) (combine uB (ug n) (uO n) a) = ∑ p ∈ range uB, ∑ q ∈ range uB, uX n p q 0 * uH n p q
  · have : ∀ a, ∑ I ∈ range 7, uc n I a^2 = ux n 0 a := fun _ => rfl
    simp only [this, E.one_combine T, uH_eq, uX, mul_sum, sum_mul]
    --> ⊢ ∑ x ∈ range uM, ∑ x_1 ∈ range uB, ∑ i ∈ range uB, ux n 0 x * (uO n x x_1 * uH n x_1 i * uO n x i) = ∑ x ∈ range uB, ∑ q ∈ range uB, ∑ i ∈ range uM, ux n 0 i * (uO n i x * uO n i q) * uH n x q
    exact sum_comm.trans (sc fun _ _ => sum_comm.trans (sc fun _ _ => sc fun _ _ => by ring))
  --> ⊢ ((2 * Gem.JJ uM G fun a => ∑ I ∈ range 7, uc n I a ^ 2) - Gem.KK uM G fun a => ∑ I ∈ range 7, uc n I a ^ 2) + ∑ I ∈ range 7, ((Gem.KK uM G (uc n I) - 2 * Gem.JJ uM G fun x => uc n I x ^ 2) + Gem.KK uM G fun x => uc n I x ^ 2) = ub n * uV n
  have J : ∀ k, Gem.JJ uM G (ux n k) = Q4 fun p q r s => ub n * uE n p q r s * (uX n p q k * uX n r s k) := fun k => by
    --> k : ℕ  ⊢ Gem.JJ uM G (ux n k) = Q4 fun p q r s => ub n * uE n p q r s * (uX n p q k * uX n r s k)
    simp only [Gem.JJ, G, Q4m, Q4s]; apply Q4e; intros; rw [uX, uX, sum_mul_sum]; simp only [mul_sum]; /-> ⊢ ∑ i ∈ range uM, ∑ i_1 ∈ range uM, ux n k i * ux n k i_1 * (uO n i p✝ * uO n i q✝ * (ub n * uE n p✝ q✝ r✝ s✝) * (uO n i_1 r✝ * uO n i_1 s✝)) = ∑ x ∈ range uM, ∑ i ∈ range uM, ub n * uE n p✝ q✝ r✝ s✝ * (ux n k x * (uO n x p✝ * uO n x q✝) * (ux n k i * (uO n i r✝ * uO n i s✝))) -/ exact sc fun _ _ => sc fun _ _ => by ring
  have K : ∀ k, Gem.KK uM G (ux n k) = Q4 fun p q r s => ub n * uE n p q r s * (uX n p r k * uX n q s k) := fun k => by
    --> k : ℕ  ⊢ Gem.KK uM G (ux n k) = Q4 fun p q r s => ub n * uE n p q r s * (uX n p r k * uX n q s k)
    simp only [Gem.KK, G, Q4m, Q4s]; apply Q4e; intros; rw [uX, uX, sum_mul_sum]; simp only [mul_sum]; /-> ⊢ ∑ i ∈ range uM, ∑ i_1 ∈ range uM, ux n k i * ux n k i_1 * (uO n i p✝ * uO n i_1 q✝ * (ub n * uE n p✝ q✝ r✝ s✝) * (uO n i r✝ * uO n i_1 s✝)) = ∑ x ∈ range uM, ∑ i ∈ range uM, ub n * uE n p✝ q✝ r✝ s✝ * (ux n k x * (uO n x p✝ * uO n x r✝) * (ux n k i * (uO n i q✝ * uO n i s✝))) -/ exact sc fun _ _ => sc fun _ _ => by ring
  have K' : ∀ k, Gem.KK uM G (ux n k) = Q4 fun p q r s => ub n * uE n p q r s * (uX n p s k * uX n q r k) := fun k =>
    (K k).trans (sc fun _ _ => sc fun _ _ => sum_comm.trans (sc fun _ _ => sc fun _ _ => by beta_reduce; /-> k : ℕ;  x✝⁶ : x✝⁷ < uB;  x✝⁴ : x✝⁵ < uB;  x✝² : x✝³ < uB;  x✝ : x✝¹ < uB  ⊢ ub n * uE n x✝⁷ x✝⁵ x✝¹ x✝³ * (uX n x✝⁷ x✝¹ k * uX n x✝⁵ x✝³ k) = ub n * uE n x✝⁷ x✝⁵ x✝³ x✝¹ * (uX n x✝⁷ x✝¹ k * uX n x✝⁵ x✝³ k) -/ rw [uE1]))
  have K2 := fun k => congrArg₂ (fun a b : ℝ => a + b) (K k) (K' k)
  --> K2 : ∀ (k : ℕ), Gem.KK uM G (ux n k) + Gem.KK uM G (ux n k) = (Q4 fun p q r s => ub n * uE n p q r s * (uX n p r k * uX n q s k)) + Q4 fun p q r s => ub n * uE n p q r s * (uX n p s k * uX n q r k)
  clear_value G
  trans ∑ k ∈ range 15, (if k = 0 then -0.5 else 0.5) * (Gem.KK uM G (ux n k) + Gem.KK uM G (ux n k)) + -4 * ∑ k ∈ range 8, (if k = 0 then -0.5 else 0.5) * Gem.JJ uM G (ux n k)
  --> ⊢ … = ∑ k ∈ range 15, (if k = 0 then -0.5 else 0.5) * (Gem.KK uM G (ux n k) + Gem.KK uM G (ux n k)) + -4 * ∑ k ∈ range 8, (if k = 0 then -0.5 else 0.5) * Gem.JJ uM G (ux n k)
  · unfold ux; simp [sum_range_succ]; ring_nf
  --> ⊢ ∑ k ∈ range 15, (if k = 0 then -0.5 else 0.5) * (Gem.KK uM G (ux n k) + Gem.KK uM G (ux n k)) + -4 * ∑ k ∈ range 8, (if k = 0 then -0.5 else 0.5) * Gem.JJ uM G (ux n k) = ub n * uV n
  simp only [K2, J, Q4a, Q4m, Q4s, uV_eq]; apply Q4e; intros
  --> ⊢ ∑ i ∈ range 15, (if i = 0 then -0.5 else 0.5) * (ub n * uE n p✝ q✝ r✝ s✝ * (uX n p✝ r✝ i * uX n q✝ s✝ i) + ub n * uE n p✝ q✝ r✝ s✝ * (uX n p✝ s✝ i * uX n q✝ r✝ i)) + -4 * ∑ i ∈ range 8, (if i = 0 then -0.5 else 0.5) * (ub n * uE n p✝ q✝ r✝ s✝ * (uX n p✝ q✝ i * uX n r✝ s✝ i)) = ub n * uD n p✝ q✝ r✝ s✝
  simp only [uD, uY, sum_range_succ, sum_range_zero]; norm_num; ring
lemma up_cell (F : Up.Facts) {n} (hn : n < uN) (ab : ut n < ut (n+1)) (I : IntervalIntegrable curve volume (ut n) (ut (n+1))) :
    ∫ t in ut n..ut (n+1), curve t ≤ (ut (n+1) - ut n) * upE n := by
  have p : 0 < 1 + 4 * ueta n := by unfold ueta; /-> ⊢ 0 < 1 + 4 * (((ut (n + 1) - ut n) * Lw (um n)) ^ 2 / 12) -/ positivity
  rw [← div_le_iff₀' (sub_pos.2 ab), upE, ← sub_le_iff_le_add, ← div_le_iff₀' p]
  --> ⊢ ((∫ (t : ℝ) in ut n..ut (n + 1), curve t) / (ut (n + 1) - ut n) - ((1 + 1.34 * ueta n) * enuc (um n) + 14 * ueta n)) / (1 + 4 * ueta n) ≤ uB1 n
  refine le_trans ((Sys_reg _ _ _).le_groundEnergy_iff_states.2 ?_) (up_state F hn)
  --> ⊢ ∀ (ψ : (Fin 14 → Space) → ℝ), (Sys (um n) (ua n) (ub n)).IsState ψ → … ≤ (Sys (um n) (ua n) (ub n)).energy ψ
  rintro ψ ⟨a, b, c⟩
  --> ψ : (Fin 14 → Space) → ℝ;  a : ContDiff ℝ (↑⊤) ψ;  b : HasCompactSupport ψ
  --> c : (Sys (um n) (ua n) (ub n)).Allowed ψ ∧ ∫ (x : Fin 14 → Space), ψ x ^ 2 = 1
  have := cap (a := ut n) (le_add_of_nonneg_right (by positivity) : 3.7 ≤ ut n) ab I (ψ := ψ) ⟨⟨a, b⟩, c⟩ (by have := (F.1 n hn).2.2; simp only [ueta, um, ← mul_div_assoc] at this; rw [mul_div_cancel_left₀ _ (by norm_num)] at this; /-> this : ((ut (n + 1) - ut n) * Lw ((ut n + ut (n + 1)) / 2)) ^ 2 ≤ 1e-2  ⊢ ((ut (n + 1) - ut n) * Lw ((ut n + ut (n + 1)) / 2)) ^ 2 ≤ 1e-2 -/ exact this)
  --> this : ∫ (t : ℝ) in ut n..ut (n + 1), curve t ≤ (ut (n + 1) - ut n) * (Kin ψ - Vne ((ut n + ut (n + 1)) / 2) ψ + (Vee ψ + enuc ((ut n + ut (n + 1)) / 2)) + ((ut (n + 1) - ut n) * Lw ((ut n + ut (n + 1)) / 2)) ^ 2 / 12 * XX ((ut n + ut (n + 1)) / 2) ψ)
  rw [div_le_iff₀' p, sub_le_iff_le_add, div_le_iff₀' (sub_pos.2 ab), Sys_en _ _ _ (Test.trial ⟨a, b⟩)]
  --> ⊢ ∫ (t : ℝ) in ut n..ut (n + 1), curve t ≤ (ut (n + 1) - ut n) * ((1 + 4 * ueta n) * (Kin ψ - ua n * Vne (um n) ψ + ub n * Vee ψ) + …)
  refine this.trans_eq (congrArg _ ?_)
  --> ⊢ Kin ψ - Vne ((ut n + ut (n + 1)) / 2) ψ + (Vee ψ + enuc ((ut n + ut (n + 1)) / 2)) + ((ut (n + 1) - ut n) * Lw ((ut n + ut (n + 1)) / 2)) ^ 2 / 12 * XX ((ut n + ut (n + 1)) / 2) ψ = … + …
  rw [← um, ← ueta, XX, ua, ub]
  --> ⊢ Kin ψ - Vne (um n) ψ + (Vee ψ + enuc (um n)) + ueta n * (4 * Kin ψ + 0.621 * Vne (um n) ψ + 1.34 * (Vee ψ + enuc (um n)) + 14) = (1 + 4 * ueta n) * (Kin ψ - (1 - 0.621 * ueta n) / (1 + 4 * ueta n) * Vne (um n) ψ + (1 + 1.34 * ueta n) / (1 + 4 * ueta n) * Vee ψ) + …
  simp only [mul_add (1 + 4 * ueta n), mul_sub (1 + 4 * ueta n), ← mul_assoc (1 + 4 * ueta n), mul_div_cancel₀ _ p.ne']; /-> ⊢ … = (1 + 4 * ueta n) * Kin ψ - (1 - 0.621 * ueta n) * Vne (um n) ψ + (1 + 1.34 * ueta n) * Vee ψ + … -/ ring
end B
end
end

-- Module Main
def Main.Facts : Prop :=
  (((Numerics.«tD» (0 : ℕ)) = (0 : ℕ)) ∧ (((Numerics.«tD» Numerics.«nI») = (31000 : ℕ)) ∧ (((Numerics.«uT» (0 : ℕ)) = (0 : ℕ)) ∧ ((Numerics.«uT» Numerics.«uN») = (31000 : ℕ))))) ∧
  (((Numerics.«par» (5 : ℕ)) ≤ (0.0009 : ℝ)) ∧ (((0 : ℝ) ≤ Numerics.«tau») ∧ (((0 : ℝ) ≤ … (the rest restates the numerics in Lean)
theorem Facts.Rint (h : _root_.Facts) : Rint.Facts :=
  ⟨h.1, h.2.1, trivial⟩
theorem Facts.Pt (h : _root_.Facts) : Pt.Facts :=
  ⟨h.2.2.1, h.2.2.2.1, trivial⟩
theorem Facts.Base (h : _root_.Facts) : Base.Facts :=
  ⟨h.2.2.2.2.1, h.2.2.2.2.2.1, trivial⟩
theorem Facts.Loc (h : _root_.Facts) : Loc.Facts :=
  ⟨h.2.2.2.2.2.2.1, h.2.2.2.2.2.2.2.1, h.2.2.2.2.2.2.2.2.1, trivial⟩
theorem Facts.Pot (h : _root_.Facts) : Pot.Facts := …  -- left out, as it's much like another proof
theorem Facts.Node (h : _root_.Facts) : Node.Facts :=
  ⟨h.2.2.2.2.2.2.2.2.2.2.2.2.2.2.1, h.2.2.2.2.2.2.2.2.2.2.2.2.2.2.2.1, h.2.2.2.2.2.2.2.2.2.2.2.2.2.2.2.2.1, h.2.2.2.2.2.2.2.2.2.2.2.2.2.2.2.2.2.1, h.2.2.2.2.2.2.2.2.2.2.2.2.2.2.2.2.2.2.1, trivial⟩
theorem Facts.Up (h : _root_.Facts) : Up.Facts :=
  ⟨h.2.2.2.2.2.2.2.2.2.2.2.2.2.2.2.2.2.2.2.1, trivial⟩
theorem Facts.Main (h : _root_.Facts) : Main.Facts := …  -- left out, as it's much like another proof
section
section
open B QM Finset Numerics
theorem B.final (F0 : Rint.Facts) (F1 : Loc.Facts) (F2 : Pt.Facts) (Bs : Base.Facts) (P : Pot.Facts) (F : Node.Facts) (U : Up.Facts) (M : Main.Facts) :
    Claim (-39.54114) ∧ ¬Claim (-37.65328) := by
  obtain ⟨⟨a, b, c, d⟩, ⟨p1, p2, p3, p4, p5, p6, p7⟩, L, V, lo, hi, -⟩ := M
  --> a : tD 0 = 0;  b : tD nI = 31000;  c : uT 0 = 0;  d : uT uN = 31000;  p1 : par 5 ≤ 9e-4;  p2 : 0 ≤ tau
  --> p3 : 0 ≤ par 0;  p4 : 0 ≤ par 6;  p5 : par 6 * tau * (1 + 4 * par 5) ≤ 1
  --> p6 : 1 ≤ par 6 * par 0 * (1 - 0.621 * par 5);  p7 : par 6 * (1 + 1.34 * par 5) ≤ 1
  --> L : ∀ n < nI, tt n < tt (n + 1) ∧ ((tt (n + 1) - tt n) * Lw (tt n)) ^ 2 ≤ 4 * par 5
  --> V : ∀ n < uN, ut n < ut (n + 1) ∧ uT (n + 1) ≤ 31000
  --> lo : -39.54114 ≤ (∑ n ∈ range nI, (tt (n + 1) - tt n) * (par 6 * ((lowE n + lowE (n + 1)) / 2 - tau * 14 * par 5))) / 3.1
  --> hi : (∑ n ∈ range uN, (ut (n + 1) - ut n) * upE n) / 3.1 < -37.65328
  have C := fun n (h : n < nI) => chord (a := tt n) (le_add_of_nonneg_right (by positivity) : 3.7 ≤ tt n) (L n h).1 (L n h).2 p1 p2 p3 p4 p5 p6 p7
    (node_low F0 F1 F2 Bs P F (by unfold nI at h; omega)) (node_low F0 F1 F2 Bs P F (by unfold nI at h; /-> n : ℕ;  h : n < nN - 1  ⊢ n + 1 < nN -/ omega))
  --> C : ∀ n < nI, IntervalIntegrable curve volume (tt n) (tt (n + 1)) ∧ (tt (n + 1) - tt n) * (par 6 * ((lowE n + lowE (n + 1)) / 2 - tau * 14 * par 5)) ≤ ∫ (t : ℝ) in tt n..tt (n + 1), curve t
  have I := IntervalIntegrable.trans_iterate (a := tt) fun n h => (C n h).1
  --> I : IntervalIntegrable curve volume (tt 0) (tt nI)
  have l := sl fun n h => (C n h).2
  --> l : ∑ i ∈ range nI, (tt (i + 1) - tt i) * (par 6 * ((lowE i + lowE (i + 1)) / 2 - tau * 14 * par 5)) ≤ ∑ i ∈ range nI, ∫ (t : ℝ) in tt i..tt (i + 1), curve t
  rw [intervalIntegral.sum_integral_adjacent_intervals (a := tt) fun n h => (C n h).1] at l
  --> l : … ≤ ∫ (x : ℝ) in tt 0..tt nI, curve x
  rw [show tt 0 = 3.7 by simp [tt, a], show tt nI = 6.8 by norm_num [tt, b]] at I l
  --> I : IntervalIntegrable curve volume 3.7 6.8;  l : … ≤ ∫ (x : ℝ) in 3.7..6.8, curve x
  have J : ∀ n < uN, IntervalIntegrable curve volume (ut n) (ut (n+1)) := fun n h => I.mono_set (by
    --> n : ℕ;  h : n < uN  ⊢ Set.uIcc (ut n) (ut (n + 1)) ⊆ Set.uIcc 3.7 6.8
    rw [Set.uIcc_of_le (V n h).1.le, Set.uIcc_of_le (by norm_num)]
    --> ⊢ Set.Icc (ut n) (ut (n + 1)) ⊆ Set.Icc 3.7 6.8
    have : (uT (n+1) : ℝ) ≤ 31000 := by exact_mod_cast (V n h).2
    exact Set.Icc_subset_Icc (le_add_of_nonneg_right (by positivity)) (by unfold ut; /-> ⊢ 3.7 + ↑(uT (n + 1)) / 10000 ≤ 6.8 -/ linarith))
  have u := sl fun n h => up_cell U h (V n h).1 (J n h)
  --> u : ∑ i ∈ range uN, ∫ (t : ℝ) in ut i..ut (i + 1), curve t ≤ ∑ i ∈ range uN, (ut (i + 1) - ut i) * upE i
  rw [intervalIntegral.sum_integral_adjacent_intervals (a := ut) J, show ut 0 = 3.7 by simp [ut, c], show ut uN = 6.8 by norm_num [ut, d]] at u
  --> u : ∫ (x : ℝ) in 3.7..6.8, curve x ≤ ∑ i ∈ range uN, (ut (i + 1) - ut i) * upE i
  simp only [Claim, quantity, show (6.8:ℝ) - 3.7 = 3.1 by norm_num, not_le]
  --> ⊢ -39.54114 ≤ (∫ (t : ℝ) in 3.7..6.8, curve t) / 3.1 ∧ (∫ (t : ℝ) in 3.7..6.8, curve t) / 3.1 < -37.65328
  exact ⟨lo.trans (div_le_div_of_nonneg_right l (by norm_num)), (div_le_div_of_nonneg_right u (by norm_num)).trans_lt hi⟩
end
theorem main : Facts → Claim (-39.54114) ∧ ¬Claim (-37.65328) :=
  fun h => B.final h.Rint h.Loc h.Pt h.Base h.Pot h.Node h.Up h.Main
end
```
